# Li₃NH₂⁻ with moving nuclei: bounds proved in Lean

## Problem

I want rigorous lower and upper bounds on the lowest energy of Li₃NH₂⁻ without the Born–Oppenheimer approximation, in hartree. It consists of 19 electrons, two protons, three lithium-7 nuclei and one nitrogen-14 nucleus, in any arrangement. The lowest energy is the infimum of the spectrum, whether or not the particles stay together. The Hamiltonian is the nonrelativistic Coulomb one for point charges, with no other interaction. All the particles move, and the Lean file below gives their masses in electron masses. Each lithium-7 nucleus is a fermion of spin 3/2. Any total spin is allowed: the file shares identical particles evenly among their spin projections, which loses no energy level.

## Result

The exact value is between -95.96254 and -77.31368. The bounds differ by 19% of the size of the lower one.

## The claim in Lean 4

```lean
import Mathlib

open MeasureTheory

abbrev Space := EuclideanSpace ℝ (Fin 3)

/-- `N` quantum particles: their masses, their potential energy, and a condition on their wave function. -/
structure Particles (N : ℕ) where
  mass : Fin N → ℝ
  potential : (Fin N → Space) → ℝ
  Allowed : ((Fin N → Space) → ℝ) → Prop

def Particles.IsState {N : ℕ} (S : Particles N) (ψ : (Fin N → Space) → ℝ) : Prop :=
  ContDiff ℝ (⊤ : ℕ∞) ψ ∧ HasCompactSupport ψ ∧ S.Allowed ψ ∧ ∫ x, ψ x ^ 2 = 1

noncomputable def kinetic {N : ℕ} (mass : Fin N → ℝ) (ψ : (Fin N → Space) → ℝ)
    (x : Fin N → Space) : ℝ :=
  ∑ i, ∑ k, fderiv ℝ ψ x (Pi.single i (EuclideanSpace.single k 1)) ^ 2 / (2 * mass i)

noncomputable def Particles.energy {N : ℕ} (S : Particles N) (ψ : (Fin N → Space) → ℝ) : ℝ :=
  ∫ x, (kinetic S.mass ψ x + S.potential x * ψ x ^ 2)

noncomputable def Particles.groundEnergy {N : ℕ} (S : Particles N) : ℝ :=
  sInf (S.energy '' {ψ | S.IsState ψ})

/-- The Pauli principle for electrons, of which the first `up` have spin up and the rest spin down. -/
def Pauli {N : ℕ} (up : ℕ) (ψ : (Fin N → Space) → ℝ) : Prop :=
  ∀ i j : Fin N, i ≠ j → (i.val < up ↔ j.val < up) → ∀ x, ψ (x ∘ Equiv.swap i j) = -ψ x

/-- The Coulomb energy of electrons at `x`, among nuclei given as (charge, position). -/
noncomputable def coulomb {N : ℕ} (nuclei : List (ℝ × Space)) (x : Fin N → Space) : ℝ :=
  ∑ i, ((∑ j ∈ Finset.Iio i, 1 / ‖x i - x j‖) - (nuclei.map fun n => n.1 / ‖x i - n.2‖).sum)

/-- The Coulomb repulsion of the nuclei, with each pair counted once. -/
noncomputable def nuclearRepulsion : List (ℝ × Space) → ℝ
  | [] => 0
  | n :: rest => (rest.map fun m => n.1 * m.1 / ‖n.2 - m.2‖).sum + nuclearRepulsion rest

/-- `N` electrons, `up` of them with spin up, among fixed nuclei. -/
noncomputable def molecule (N up : ℕ) (nuclei : List (ℝ × Space)) : Particles N where
  mass _ := 1
  potential x := coulomb nuclei x + nuclearRepulsion nuclei
  Allowed := Pauli up

/-- The same particles, with a further condition on their wave function. -/
def Particles.restrict {N : ℕ} (S : Particles N) (P : ((Fin N → Space) → ℝ) → Prop) : Particles N :=
  { S with Allowed := fun ψ => S.Allowed ψ ∧ P ψ }

/-- The same particles, with `V` added to their potential energy. -/
def Particles.perturb {N : ℕ} (S : Particles N) (V : (Fin N → Space) → ℝ) : Particles N :=
  { S with potential := fun x => S.potential x + V x }

/-- The energy levels, by the min-max principle. They are counted from 0, with multiplicity. -/
noncomputable def Particles.level {N : ℕ} (S : Particles N) (k : ℕ) : ℝ :=
  sInf {E | ∃ ψ : Fin (k + 1) → (Fin N → Space) → ℝ, ∀ c : Fin (k + 1) → ℝ, ∑ a, c a ^ 2 = 1 →
    S.IsState (∑ a, c a • ψ a) ∧ S.energy (∑ a, c a • ψ a) ≤ E}

noncomputable def mean {N : ℕ} (f ψ : (Fin N → Space) → ℝ) : ℝ :=
  ∫ x, f x * ψ x ^ 2

/-- The value of `A` in the ground state, or its least value if there are several: the lower limit of
`A ψ` as the energy of `ψ` tends to the lowest. -/
noncomputable def Particles.groundValue {N : ℕ} (S : Particles N) (A : ((Fin N → Space) → ℝ) → ℝ) : ℝ :=
  sSup {a | ∃ ε > 0, ∀ ψ, S.IsState ψ → S.energy ψ ≤ S.groundEnergy + ε → a ≤ A ψ}

/-- Moving point charges, among any fixed nuclei. Particles with the same label are identical and have
the same spin projection. They are bosons if that label is in `bosons`, and otherwise fermions. -/
noncomputable def moving (N : ℕ) (mass charge : Fin N → ℝ) (label : Fin N → ℕ) (bosons : List ℕ)
    (fixed : List (ℝ × Space)) : Particles N where
  mass := mass
  potential x := (∑ i, ((∑ j ∈ Finset.Iio i, charge i * charge j / ‖x i - x j‖) +
    (fixed.map fun n => charge i * n.1 / ‖x i - n.2‖).sum)) + nuclearRepulsion fixed
  Allowed ψ := ∀ i j, i ≠ j → label i = label j →
    ∀ x, ψ (x ∘ Equiv.swap i j) = if label i ∈ bosons then ψ x else -ψ x

noncomputable def particles : Particles 25 :=
  moving 25
    (mass := ![1, 1, 1, 1, 1, 1, 1, 1, 1, 1, 1, 1, 1, 1, 1, 1, 1, 1, 1, 1836.15267, 1836.15267,
      12786.4, 12786.4, 12786.4, 25519])
    (charge := ![-1, -1, -1, -1, -1, -1, -1, -1, -1, -1, -1, -1, -1, -1, -1, -1, -1, -1, -1, 1, 1,
      3, 3, 3, 7])
    (label := ![0, 0, 0, 0, 0, 0, 0, 0, 0, 0, 1, 1, 1, 1, 1, 1, 1, 1, 1, 2, 3, 4, 5, 6, 7])
    (bosons := []) (fixed := [])

noncomputable def quantity : ℝ :=
  particles.groundEnergy

def Claim (bound : ℝ) : Prop :=
  bound ≤ quantity
```

## Numerical facts

These assertions were checked in ball arithmetic. The proof assumes them, as the proposition `Facts` about exact real numbers, with their definitions in the namespace `Numerics`. A body of `...` stands for an array in the certificate.

```python
# upper bound: a product of Slater determinants, in coordinates relative to the nitrogen nucleus
def un() -> Nat: ...
def uw(p: Nat) -> Real: ...
def uA(p: Nat, k: Nat) -> Real: ...
def uc(a: Nat, p: Nat) -> Real: ...
assert all(0 < uw(p) for p in range(un())) #uw
def lb(a: Nat) -> Nat:
    return 0 if a < 10 else 1 if a < 19 else a-17
def ql(l: Nat) -> Real:
    return -1 if l < 2 else 1 if l < 4 else 3 if l < 7 else 0
def ml(l: Nat) -> Real:
    return (1 if l < 2 else 1/1836.15267 if l < 4 else 1/12786.4 if l < 7 else 0)/2+1/51038
def ud(p: Nat, q: Nat) -> Real:
    return sum((uA(p,k)-uA(q,k))**2 for k in range(3))
@table(un(),un())
def uS(p: Nat, q: Nat) -> Real:
    return exp(-(ud(p,q)/(uw(p)+uw(q))))/sqrt(pi*(uw(p)+uw(q)))**3
@table(25,un())
def uU(a: Nat, r: Nat) -> Real:
    return uc(a,r)-sum(sum(uc(a,p)*sum(uU(b,q)*uS(p,q) for q in range(un())) for p in range(un()))/sum(uU(b,p)*sum(uU(b,q)*uS(p,q) for q in range(un())) for p in range(un()))*uU(b,r) if lb(a) == lb(b) else 0 for b in range(a))
@table(25)
def uN(a: Nat) -> Real:
    return sum(uU(a,p)*sum(uU(a,q)*uS(p,q) for q in range(un())) for p in range(un()))
assert all(0 < uN(a) for a in range(25)) #uN
@table(25,un())
def uC(a: Nat, p: Nat) -> Real:
    return uU(a,p)/sqrt(uN(a))
@table(8,un(),un())
def uD(l: Nat, p: Nat, q: Nat) -> Real:
    return sum(ql(lb(a))*uC(a,p)*uC(a,q) if lb(a) == l else 0 for a in range(25))
@table(un(),un())
def uQ(p: Nat, q: Nat) -> Real:
    return sum(ql(lb(a))*uC(a,p)*uC(a,q) for a in range(25))
@table(un(),un())
def uW(p: Nat, q: Nat) -> Real:
    return uw(p)*uw(q)/(uw(p)+uw(q))
@table(un(),un(),3)
def uP(p: Nat, q: Nat, k: Nat) -> Real:
    return (uw(q)*uA(p,k)+uw(p)*uA(q,k))/(uw(p)+uw(q))
tsp = 2/sqrt(pi)
def uk(w: Real, d: Real) -> Real:
    return tsp/sqrt(w)*boys(0,d/w)
def ug(p: Nat, q: Nat, r: Nat, s: Nat) -> Real:
    return uS(p,q)*uS(r,s)*uk(uW(r,s)+uW(p,q),sum((uP(r,s,k)-uP(p,q,k))**2 for k in range(3)))
def ux(p: Nat, q: Nat, r: Nat, s: Nat) -> Real:
    return sum(uD(l,p,s)*uD(l,q,r) for l in range(8))
def uT(p: Nat, q: Nat) -> Real:
    return uS(p,q)*(6/(uw(p)+uw(q))-4*ud(p,q)/(uw(p)+uw(q))**2)
def uV(p: Nat, q: Nat) -> Real:
    return uS(p,q)*uk(uW(p,q),sum(uP(p,q,k)**2 for k in range(3)))
u1 = sum(uC(a,p)*uC(a,q)*(ml(lb(a))*uT(p,q)+7*ql(lb(a))*uV(p,q)) for a in range(25) for p in range(un()) for q in range(un()))
u2 = sum((1/2 if q == p else 1)*sum((1/2 if s == r else 1)*((2*uQ(p,q)*uQ(r,s)-ux(p,q,r,s)-ux(p,q,s,r))*ug(p,q,r,s)) for r in range(un()) for s in range(r+1)) for p in range(un()) for q in range(p+1))
assert show(u1+u2) < -77.31368

# lower bound
def cnt(i0: Nat, i1: Nat) -> Nat: ...
def lv(i0: Nat, i1: Nat) -> Nat: ...
def nl(i0: Nat) -> Nat: ...
def na(i0: Nat, i1: Nat) -> Nat: ...
def pa(i0: Nat) -> Nat: ...
def pb(i0: Nat) -> Nat: ...
def nn(i0: Nat) -> Nat: ...
def off(i0: Nat) -> Nat: ...
def gp(i0: Nat) -> Nat: ...
def gk(i0: Nat) -> Nat: ...
def ng() -> Nat: ...
def nz() -> Nat: ...
def ce(i0: Nat, i1: Nat) -> Nat: ...
def zp(i0: Nat) -> Nat: ...
def rk(i0: Nat, i1: Nat) -> Nat: ...
def zo(i0: Nat, i1: Nat) -> Nat: ...
def ct(i0: Nat, i1: Nat) -> Nat: ...
def ms(i0: Nat, i1: Nat) -> Nat: ...
def tt(i0: Nat) -> Real: ...
def Cd(i0: Nat, i1: Nat, i2: Nat) -> Real: ...
def Fd(i0: Nat, i1: Nat, i2: Nat) -> Real: ...
def Ad(i0: Nat, i1: Nat, i2: Nat, i3: Nat) -> Real: ...
def de(i0: Nat) -> Real: ...
def ss(i0: Nat) -> Real: ...
def zz(i0: Nat) -> Real: ...
def cup(i0: Nat, i1: Nat, i2: Nat) -> Real: ...
def bd(i0: Nat) -> Real: ...
def rr(i0: Nat, i1: Nat) -> Real: ...
def vv(i0: Nat, i1: Nat) -> Real: ...
def ww(i0: Nat, i1: Nat) -> Real: ...
def qq(i0: Nat, i1: Nat) -> Real: ...
def bb(i0: Nat, i1: Nat) -> Real: ...
def ep(i0: Nat) -> Real: ...
def eq(i0: Nat) -> Real: ...
def w0() -> Real: ...
def eta() -> Real: ...

ne = 43
mx = max(cnt(0,0), max(cnt(1,0), cnt(2,0)))
nc = 1200
assert all(0 < tt(a) for a in range(ne)) #tt
assert all(0 < nl(t) and nl(t) <= 18 and 0 < ep(t) and 0 < eq(t) and rr(t,0) == 0 for t in range(3)) #at
assert all(lv(t,i) < nl(t) and na(0,lv(t,i)) <= ne and na(1,lv(t,i)) <= ne for t in range(3) for i in range(cnt(t,0))) #lv
assert all(cnt(t,m) <= cnt(t,0) and all((i < cnt(t,m) and m <= lv(t,i)) or (cnt(t,m) <= i and lv(t,i) < m) for i in range(cnt(t,0))) for t in range(3) for m in range(19)) #cnt
ka = 1-(ep(0)+eq(0))-3*(ep(1)+eq(1))-2*(ep(2)+eq(2))
assert 0 < ka #ka
def Fm(t: Nat, j: Nat, i: Nat) -> Real:
    return Fd(t,j,i) if lv(t,j) == lv(t,i) else 0
def Am(t: Nat, u: Nat, i: Nat, j: Nat) -> Real:
    return Ad(t,u,i,j) if lv(t,i) == lv(t,j) else 0
@table(2,3,mx,ne)
def Co(w: Nat, t: Nat, i: Nat, a: Nat) -> Real:
    return Cd(t,i,a) if w == 0 else sum(Fm(t,j,i)*Cd(t,j,a) for j in range(cnt(t,0)))
assert all(a < na(w,lv(t,i)) or Co(w,t,i,a) == 0 for w in range(2) for t in range(3) for i in range(cnt(t,0)) for a in range(ne)) #co
@table(19,40)
def nuN(l: Nat, m: Nat) -> Real:
    return (1 if m == 0 else 0) if l == 0 else 0 if l < m else (nuN(l-1,m)+(nuN(l-1,1 if m == 0 else m-1)+nuN(l-1,m+1))/2)/(l*(2*l+1))
@table(22)
def gmN(n: Nat) -> Real:
    return sqrt(pi)/4 if n == 0 else (n+1/2)*gmN(n-1)
def tcN(m: Nat, j: Nat, l: Nat) -> Real:
    return sqrt(nuN(j,m))/sqrt(nuN(l,m))/factorial(l-j)
@table(19,19,19,19)
def cfN(m: Nat, j: Nat, l: Nat, n: Nat) -> Real:
    return tcN(m,j,l)*tcN(m,j,n)*gmN(j)*(-1)**(n-j) if m <= j else 0
@table(45,ne,ne)
def PP(n: Nat, a: Nat, b: Nat) -> Real:
    return 1/sqrt(tt(a)+tt(b))**(2*n+3)
def hz(k: Nat, n: Nat, a: Nat, b: Nat) -> Real:
    return PP(n,a,b) if k == 0 else (4*n+6)*hz(k-1,n+1,a,b)
# one-centre integrals of the k-th power of minus the Laplacian
@table(4,2,3,mx,mx)
def one(k: Nat, w: Nat, t: Nat, i: Nat, j: Nat) -> Real:
    return gmN(lv(t,i))*sum(Co(w,t,j,b)*sum(Co(w,t,i,a)*hz(k,lv(t,i),a,b) for a in range(na(w,lv(t,i)))) for b in range(na(w,lv(t,j)))) if lv(t,i) == lv(t,j) else 0
@table(3,mx,mx)
def Vt(t: Nat, i: Nat, j: Nat) -> Real:
    return Am(t,0,i,j)+3*Am(t,1,i,j)+2*Am(t,2,i,j)-Am(t,t,i,j)+ka*(2*Fm(t,j,i)-one(1,1,t,i,j))

# potentials of the screened atoms
def ec(w: Real, r: Real) -> Real:
    return 1-erf(r/sqrt(w))
def se(w: Real) -> Real:
    return 1/(sqrt(pi)*sqrt(w+w))
def scr(t: Nat, w: Real, r: Real) -> Real:
    return sum(qq(t,a)*ec(bb(t,a)+w,r) for a in range(8))
assert all(0 <= qq(t,a) and 0 < bb(t,a) for t in range(3) for a in range(8)) #qq
assert all(sum(qq(t,a) for a in range(8)) == (7 if t == 0 else 3 if t == 1 else 1) for t in range(3)) #zs
assert 0 < w0() and 0 < eta() and all(scr(t,w0(),rr(t,nc)) <= eta()*rr(t,nc) for t in range(3)) #w0
assert all(0 <= rr(t,k) and rr(t,k) < rr(t,k+1) and 0 < vv(t,k) and vv(t,k)*((rr(t,k+1)-rr(t,k))**2/(2*rr(t,k+1))) <= eq(t) and rr(t,k+1)*vv(t,k) <= (ep(t)+eq(t))*(nl(t)*(real(nl(t))+1)) for t in range(3) for k in range(nc)) #rr
assert all(0 < ww(t,k) and ww(t,k) <= w0() and 2*(scr(t,ww(t,k),rr(t,k))+rr(t,k+1)*(se(ww(t,k))-se(w0()))) <= vv(t,k) for t in range(3) for k in range(nc)) #ww

# radial inequalities
@table(3,19,nc)
def dlN(t: Nat, l: Nat, k: Nat) -> Real:
    return (rr(t,k+1)**(2*l+2)-rr(t,k)**(2*l+2))/(2*real(l)+2)
def dgN(l: Nat, a: Real, b: Real) -> Real:
    return ((b**(2*l+3)-a**(2*l+3))/(2*real(l)+3)-a**(2*l+2)*(b-a))/((real(l)+1)*(2*real(l)+1))
def igN(l: Nat, t: Real, r: Real) -> Real:
    return 1 if l == 0 else l*igN(l-1,t,r)+(r**2/t)**l
def igM(l: Nat, t: Real, r: Real) -> Real:
    return igN(l,t,r)*exp(-(r**2/t))/(2*sqrt(t))
# equal to x when 0 <= x <= u, which Lean proves; it tightens the enclosure after cancellation
def clamp(n: Nat, x: Real, u: Real) -> Real:
    return x if n == 0 else max(0,min(u,clamp(n-1,x,u)))
@table(3,19,nc,ne)
def E0(t: Nat, l: Nat, k: Nat, a: Nat) -> Real:
    return clamp(16,igM(l,tt(a),rr(t,k))-igM(l,tt(a),rr(t,k+1)),dlN(t,l,k)/sqrt(tt(a))**(2*l+3))
@table(3,mx,nc)
def E1(t: Nat, i: Nat, k: Nat) -> Real:
    return sum(Co(0,t,i,a)*E0(t,lv(t,i),k,a) for a in range(na(0,lv(t,i))))
assert all(psd(cnt(t,l)-cnt(t,l+1), lambda i,j: (1 if i == j else 0)-one(1,0,t,cnt(t,l+1)+i,cnt(t,l+1)+j)) for t in range(3) for l in range(nl(t))) #orth
def Ga(t: Nat, l: Nat, k: Nat, j: Nat) -> Real:
    return dgN(l,rr(t,k),rr(t,k+1)) if k == j else dlN(t,l,min(k,j))*((rr(t,max(k,j)+1)-rr(t,max(k,j)))/(2*real(l)+1))
def R11(t: Nat, l: Nat, k: Nat, j: Nat) -> Real:
    return (ep(t)*dlN(t,l,k)/vv(t,k) if k == j else 0)-Ga(t,l,k,j)+sum(E1(t,cnt(t,l+1)+i,k)*E1(t,cnt(t,l+1)+i,j) for i in range(cnt(t,l)-cnt(t,l+1)))
def R12(t: Nat, l: Nat, k: Nat, i: Nat) -> Real:
    return -2*E1(t,cnt(t,l+1)+i,k)
def R22(t: Nat, l: Nat, i: Nat, j: Nat) -> Real:
    return (1 if i == j else 0)+Vt(t,cnt(t,l+1)+i,cnt(t,l+1)+j)/ep(t)
assert all(psd(nc+(cnt(t,l)-cnt(t,l+1)), lambda i,j: (R11(t,l,i,j) if j < nc else R12(t,l,i,j-nc)) if i < nc else (0 if j < nc else R22(t,l,i-nc,j-nc))) for t in range(3) for l in range(nl(t))) #rad

# pairs of atoms
assert all(pa(p) < 3 and pb(p) < 3 and 0 < de(p) and 0 < ss(p) and 0 < nn(p) for p in range(5)) #pp
assert all(pa(p) == p//2 and pb(p) == (1 if p == 0 or p == 2 else 2) for p in range(5)) #ty
assert all(gp(off(p)+k) == p and gk(off(p)+k) == k and zp(ce(p,k)) == p for p in range(5) for k in range(nn(p)+1)) #gp
def wt(m: Nat) -> Real:
    return 1 if m == 0 else 2
def zv(c: Nat, m: Nat, k: Nat, i: Nat) -> Real:
    return zz(zo(c,m)+i*rk(c,m)+k)
def ZZ(c: Nat, m: Nat, i: Nat, j: Nat) -> Real:
    return sum(zv(c,m,k,i)*zv(c,m,k,j) for k in range(rk(c,m)))
def dc(e: Nat, t: Nat, c: Nat, m: Nat, o: Nat) -> Real:
    return sum(ZZ(c,m,o+i,o+j)*one(e,0,t,i,j) if lv(t,i) == lv(t,j) else 0 for i in range(cnt(t,m)) for j in range(cnt(t,m)))
# all large distances
def rho(d: Nat, T: Real, R: Real) -> Real:
    y = max(R**2,d*T/2)
    return sqrt(y)**d*exp(-(y/T))
@table(5,40,ne,ne)
def rh(p: Nat, d: Nat, a: Nat, b: Nat) -> Real:
    return rho(d,tt(a)+tt(b),nn(p)*de(p))
@table(5,19,19,19,na(1,0),na(1,0))
def rh1(p: Nat, l: Nat, n: Nat, s: Nat, a: Nat, b: Nat) -> Real:
    return (4*(l+n-s)+6)*PP(l+n-s+1,a,b)*rh(p,l-s+(n-s),a,b)+4*PP(l+n-s+2,a,b)*rh(p,l-s+(n-s)+2,a,b)
@table(5,mx,mx,19)
def rh2(p: Nat, i: Nat, j: Nat, s: Nat) -> Real:
    l = lv(pa(p),i)
    n = lv(pb(p),j)
    return sum(abs(Co(1,pb(p),j,b))*sum(abs(Co(1,pa(p),i,a))*rh1(p,l,n,s,a,b) for a in range(na(1,l))) for b in range(na(1,n))) if s < min(l,n)+1 else 0
def Tb(p: Nat, m: Nat, i: Nat, j: Nat) -> Real:
    return sum(abs(cfN(m,s,lv(pa(p),i),lv(pb(p),j)))*rh2(p,i,j,s) for s in range(min(lv(pa(p),i),lv(pb(p),j))+1))
assert all(psd(cnt(pa(p),m), lambda i,j: ZZ(ct(p,0),m,i,j)-(Am(pa(p),pb(p),i,j)+(ka*sum(Tb(p,m,i,k) for k in range(cnt(pb(p),m))) if i == j else 0))) for p in range(5) for m in range(19)) #ta
assert all(psd(cnt(pb(p),m), lambda i,j: ZZ(ct(p,1),m,i,j)-(Am(pb(p),pa(p),i,j)+(ka*sum(Tb(p,m,k,i) for k in range(cnt(pa(p),m))) if i == j else 0))) for p in range(5) for m in range(19)) #tb
assert all(sum(wt(m)*(dc(2,pa(p),ct(p,0),m,0)+dc(2,pb(p),ct(p,1),m,0)) for m in range(19)) <= bd(p) for p in range(5)) #tc
# the grid of distances
def UU(t: Nat, u: Nat, R: Real) -> Real:
    return sum(qq(u,b)*scr(t,bb(u,b),R) for b in range(8))/R
def top(p: Nat, k: Nat, x: Real) -> Real:
    return (1-x)*cup(p,k,1)+x*cup(p,k+1,1)+max(0,cup(p,k,2)+cup(p,k+1,0)-cup(p,k,1)-cup(p,k+1,1))/4
assert all(max(top(p,k,s/32),top(p,k,(real(s)+1)/32)) <= bd(p)+UU(pa(p),pb(p),(k+(real(s)+1)/32)*de(p)) for p in range(5) for k in range(nn(p)) for s in range(32)) #top
def dm(p: Nat, c: Nat, m: Nat) -> Real:
    return dc(2,pa(p),c,m,0)+dc(2,pb(p),c,m,cnt(pa(p),m))+de(p)**2/8*(ss(p)*dc(3,pa(p),c,m,0)+dc(3,pb(p),c,m,cnt(pa(p),m))/ss(p))
@table(nz())
def DC(c: Nat) -> Real:
    return sum(wt(m)*dm(zp(c),c,m) for m in range(19))
def cost(p: Nat, g: Nat) -> Real:
    t = pa(p)
    u = pb(p)
    R = g*de(p)
    on = min(1,ms(p,g))
    @table(ne,ne)
    def e(a: Nat, b: Nat) -> Real:
        return exp(-(R**2/(tt(a)+tt(b))))
    @table(40)
    def Rp(d: Nat) -> Real:
        return R**d
    @table(on*(nl(t)+nl(u)),ne,ne)
    def h(n: Nat, a: Nat, b: Nat) -> Real:
        return e(a,b)*((4*n+6)*(4*n+10)*PP(n+2,a,b)-(32*n+80)*Rp(2)*PP(n+3,a,b)+16*Rp(4)*PP(n+4,a,b))
    @table(on*cnt(t,0),nl(u),ne)
    def g1(i: Nat, d: Nat, b: Nat) -> Real:
        return sum(Co(0,t,i,a)*h(lv(t,i)+d,a,b) for a in range(na(0,lv(t,i))))
    @table(on*cnt(t,0),cnt(u,0),min(nl(t),nl(u)))
    def g2(i: Nat, j: Nat, s: Nat) -> Real:
        return Rp(lv(t,i)-s+(lv(u,j)-s))*sum(Co(0,u,j,b)*g1(i,lv(u,j)-s,b) for b in range(na(0,lv(u,j)))) if s < min(lv(t,i),lv(u,j))+1 else 0
    @table(ms(p,g),cnt(t,0),cnt(u,0))
    def S(m: Nat, i: Nat, j: Nat) -> Real:
        return sum(cfN(m,s,lv(t,i),lv(u,j))*g2(i,j,s) for s in range(min(lv(t,i),lv(u,j))+1)) if m <= min(lv(t,i),lv(u,j)) else 0
    def tot(c: Nat) -> Real:
        return DC(c)+sum(wt(m)*(2*sum(0 if zv(c,m,k,i) == 0 else zv(c,m,k,i)*sum(0 if zv(c,m,k,cnt(t,m)+j) == 0 else S(m,i,j)*zv(c,m,k,cnt(t,m)+j) for j in range(cnt(u,m))) for k in range(rk(c,m)) for i in range(cnt(t,m)))) for m in range(19))
    return max(tot(ce(p,g-1))-cup(p,g,0),max(tot(ce(p,g))-cup(p,g,1),tot(ce(p,g+1))-cup(p,g,2)))
assert all(cost(p,g) <= 0 for p in range(5) for g in range(nn(p)+1)) #cost
@table(ng(),40)
def RP(g: Nat, d: Nat) -> Real:
    return (gk(g)*de(gp(g)))**d
@table(ng(),na(1,0),na(1,0))
def EX(g: Nat, a: Nat, b: Nat) -> Real:
    return exp(-(RP(g,2)/(tt(a)+tt(b))))
@table(ng(),2*max(nl(0),nl(1)),na(1,0),na(1,0))
def H1(g: Nat, n: Nat, a: Nat, b: Nat) -> Real:
    return EX(g,a,b)*((4*n+6)*PP(n+1,a,b)-4*RP(g,2)*PP(n+2,a,b))
@table(ng(),mx,max(nl(1),nl(2)),na(1,0))
def G1(g: Nat, i: Nat, d: Nat, b: Nat) -> Real:
    t = pa(gp(g))
    return sum(Co(1,t,i,a)*H1(g,lv(t,i)+d,a,b) for a in range(na(1,lv(t,i))))
def OO(g: Nat, u: Nat, m: Nat, i: Nat, j: Nat, l: Nat, n: Nat) -> Real:
    return sum(cfN(m,s,l,n)*(RP(g,l-s+(n-s))*sum(Co(1,u,j,b)*G1(g,i,n-s,b) for b in range(na(1,n)))) if m <= s else 0 for s in range(min(l,n)+1))
@table(5,mx,mx)
def MA(p: Nat, i: Nat, j: Nat) -> Real:
    return Am(pa(p),pb(p),i,j)+ka*(de(p)**2/8)*ss(p)*one(2,1,pa(p),i,j)
@table(5,mx,mx)
def MB(p: Nat, i: Nat, j: Nat) -> Real:
    return Am(pb(p),pa(p),i,j)+ka*(de(p)**2/8)/ss(p)*one(2,1,pb(p),i,j)
def M12(p: Nat, g: Nat, m: Nat, i: Nat, j: Nat) -> Real:
    return 2*ka*OO(off(p)+g,pb(p),m,i,j,lv(pa(p),i),lv(pb(p),j))
def MM(p: Nat, g: Nat, m: Nat, n: Nat, i: Nat, j: Nat) -> Real:
    return (MA(p,i,j) if j < n else M12(p,g,m,i,j-n)) if i < n else (0 if j < n else MB(p,i-n,j-n))
assert all(psd(cnt(pa(p),m)+cnt(pb(p),m), lambda i,j: ZZ(ce(p,g),m,i,j)-MM(p,g,m,cnt(pa(p),m),i,j)) for p in range(5) for g in range(nn(p)+1) for m in range(19)) #node
def slf(t: Nat) -> Real:
    return sum(qq(t,a)*qq(t,b)/(sqrt(pi)*sqrt(bb(t,a)+bb(t,b))) for a in range(8) for b in range(8))
low = 3*bd(0)+2*bd(1)+3*bd(2)+6*bd(3)+bd(4)+19*(se(w0())+6*eta())+(slf(0)+3*slf(1)+2*slf(2))
assert show(low) < 95.96254
```

The certificate's arrays, by value or by size: rr: 3 × 1201; vv: 3 × 1200; ww: 3 × 1200; ep = [0.017570383046336895, 0.005739690141306458, 0.002779307775922359]; eq = [1.8225714318993224e-05, 8.000152775545974e-06, 2.412437030480805e-06]; cnt: 3 × 20; lv: 3 × 184; nl = [13, 15, 12]; na: 2 × 20; pa = [0, 0, 1, 1, 2]; pb = [1, 2, 1, 2, 2]; nn = [600, 475, 350, 288, 180]; off = [0, 601, 1077, 1428, 1717, 1898]; gp: 1898; gk: 1898; ng = 1898; nz = 1898; ce: 5 × 602; zp: 1908; rk: 1908 × 19; zo: 1908 × 19; ct = [[1898, 1899], [1900, 1901], [1902, 1903], [1904, 1905], [1906, 1907]]; ms: 5 × 602; tt: 43; Cd: 3 × 184 × 43; Fd: 3 × 184 × 184; Ad: 3 × 3 × 184 × 184; de = [0.0125, 0.016, 0.02, 0.025, 0.04]; ss = [0.25, 0.1, 1.0, 0.4, 1.0]; zz: 6061599; cup: 5 × 602 × 3; bd = [10.229404462998804, 2.324033137470864, 1.4430717322930429, 0.34607853423208557, 0.010737179227625212]; qq: 3 × 8; bb: 3 × 8; w0 = 0.28628142681801066; eta = 2e-06; uw: 89; uA: 89 × 3; uc: 25 × 89; un = 89.

The calls to `show` printed:

```text
[-77.31368850616487170003520 +/- 3.84e-16]
[95.96253824694466840690064 +/- 3.95e-24]
```

## Proof

Comments that start with `-->` or `/->` are Lean's own output: what is new in the first goal and its hypotheses before the next tactic, apart from very long entries. In them, … is a subterm that hasn't changed since that goal or hypothesis was last shown.

```lean
namespace Sol
noncomputable section
open MeasureTheory Real Finset
open scoped RealInnerProductSpace
abbrev Sch := SchwartzMap Space ℝ
def ee (k : Fin 3) : Space := EuclideanSpace.single k 1
@[simp] lemma ee_ap (k j : Fin 3) : ee k j = if j = k then 1 else 0 := by simp [ee]
lemma nsq (x : Space) : ‖x‖^2 = x 0^2+x 1^2+x 2^2 := by
  simp [EuclideanSpace.norm_sq_eq, Fin.sum_univ_three]
lemma inn3 (x y : Space) : ⟪x,y⟫ = x 0*y 0+x 1*y 1+x 2*y 2 := by
  simp [PiLp.inner_apply, Fin.sum_univ_three, mul_comm]
lemma clm3 (L : Space →L[ℝ] ℝ) (v : Space) : L v = v 0*L (ee 0)+v 1*L (ee 1)+v 2*L (ee 2) := by
  have : v = v 0 • ee 0+v 1 • ee 1+v 2 • ee 2 := by ext i; fin_cases i <;> simp
  conv_lhs => rw [this]
  simp
def ga (a : ℝ) (x : Space) : ℝ := exp (-a*‖x‖^2)
lemma ga_pos (a x) : 0 < ga a x := exp_pos _
@[fun_prop] lemma ga_cd (a) {n} : ContDiff ℝ n (ga a) := (contDiff_const.mul (contDiff_norm_sq ℝ)).exp
@[fun_prop] lemma ga_c (a) : Continuous (ga a) := (ga_cd a (n:=0)).continuous
@[fun_prop] lemma ga_df (a) : Differentiable ℝ (ga a) := (ga_cd a (n:=1)).differentiable (by simp)
lemma ga_d (a x v) : fderiv ℝ (ga a) x v = -2*a*⟪x,v⟫*ga a x := by
  unfold ga
  --> ⊢ (fderiv ℝ (fun x => rexp (-a * ‖x‖ ^ 2)) x) v = -2 * a * ⟪x, v⟫ * rexp (-a * ‖x‖ ^ 2)
  rw [(((hasStrictFDerivAt_norm_sq x).hasFDerivAt.const_mul (-a)).exp).fderiv]; simp; /-> ⊢ rexp (-(a * ‖x‖ ^ 2)) * (a * (2 * ⟪x, v⟫)) = 2 * a * ⟪x, v⟫ * rexp (-(a * ‖x‖ ^ 2)) -/ ring
lemma ga_bd {a : ℝ} (h : 0<a) (k : ℕ) (x) : (1+‖x‖)^k*ga a x ≤ exp (k^2/(4*a)) := by
  calc _ ≤ exp ‖x‖^k*ga a x := by have := ga_pos a x; gcongr; /-> this : 0 < ga a x  ⊢ 1 + ‖x‖ ≤ rexp ‖x‖ -/ linarith [add_one_le_exp ‖x‖]
   _ ≤ _ := by
    rw [ga, ← exp_nat_mul, ← exp_add, exp_le_exp, le_div_iff₀ (by positivity)]
    --> ⊢ (↑k * ‖x‖ + -a * ‖x‖ ^ 2) * (4 * a) ≤ ↑k ^ 2
    nlinarith [sq_nonneg (k-2*a*‖x‖)]
lemma ga_sch {a : ℝ} (h : 0<a) : ∃ f : Sch, ⇑f = ga a := by
  refine ⟨⟨ga a, ga_cd a, fun k n => ?_⟩, rfl⟩
  --> k n : ℕ  ⊢ ∃ C, ∀ (x : Space), ‖x‖ ^ k * ‖iteratedFDeriv ℝ n (ga a) x‖ ≤ C
  have t : Function.HasTemperateGrowth (fun x : Space => -a*‖x‖^2) := by fun_prop
  obtain ⟨j,C,C0,hC⟩ := t.norm_iteratedFDeriv_le_uniform n
  --> j : ℕ;  C : ℝ;  C0 : 0 ≤ C
  --> hC : ∀ N ≤ n, ∀ (x : Space), ‖iteratedFDeriv ℝ N (fun x => -a * ‖x‖ ^ 2) x‖ ≤ C * (1 + ‖x‖) ^ j
  refine ⟨n.factorial*(C+1)^n*exp ((k+j*n:ℕ)^2/(4*a)), fun x => ?_⟩
  --> x : Space
  --> ⊢ ‖x‖ ^ k * ‖iteratedFDeriv ℝ n (ga a) x‖ ≤ ↑n.factorial * (C + 1) ^ n * rexp (↑(k + j * n) ^ 2 / (4 * a))
  have h1 : 1 ≤ (1+‖x‖)^j := one_le_pow₀ (by simp)
  have := norm_iteratedFDeriv_comp_le (g:=exp) (n:=n) contDiff_exp t.1 (mod_cast le_top) x (C:=ga a x) (D:=(C+1)*(1+‖x‖)^j)
    (fun i _ => by simp [norm_iteratedFDeriv_eq_norm_iteratedDeriv, iteratedDeriv_eq_iterate, ga])
    (fun i a b => (hC i b x).trans (le_trans (by nlinarith) (le_self_pow₀ (by nlinarith) (by omega))))
  --> this : ‖iteratedFDeriv ℝ n (rexp ∘ fun x => -a * ‖x‖ ^ 2) x‖ ≤ ↑n.factorial * ga a x * ((C + 1) * (1 + ‖x‖) ^ j) ^ n
  calc _ ≤ (1+‖x‖)^k*(n.factorial*ga a x*((C+1)*(1+‖x‖)^j)^n) := mul_le_mul (by gcongr; simp) this (by positivity) (by positivity)
    _ = n.factorial*(C+1)^n*((1+‖x‖)^(k+j*n)*ga a x) := by rw [mul_pow, pow_add, pow_mul]; generalize 1+‖x‖ = u; generalize C+1 = v; /-> u v : ℝ  ⊢ u ^ k * (↑n.factorial * ga a x * (v ^ n * (u ^ j) ^ n)) = ↑n.factorial * v ^ n * (u ^ k * (u ^ j) ^ n * ga a x) -/ ring
    _ ≤ _ := by gcongr _ * ?_; /-> ⊢ (1 + ‖x‖) ^ (k + j * n) * ga a x ≤ rexp (↑(k + j * n) ^ 2 / (4 * a)) -/ exact ga_bd h _ _
def gs (a : ℝ) : Sch := if h : 0<a then (ga_sch h).choose else 0
lemma gs_ap {a} (h : 0<a) : ⇑(gs a) = ga a := by rw [gs, dif_pos h]; /-> ⊢ ⇑⋯.choose = ga a -/ exact (ga_sch h).choose_spec
lemma ga_i {a} (h : 0<a) : Integrable (ga a) := gs_ap h ▸ (gs a).integrable
lemma ga_int {a} (h : 0<a) : ∫ x, ga a x = √(π/a)^3 := by
  unfold ga
  rw [GaussianFourier.integral_rexp_neg_mul_sq_norm h, sqrt_eq_rpow, ← rpow_natCast, ← rpow_mul (by positivity)]; norm_num
lemma ga_mul {a b : ℝ} (h : 0<a+b) (A B x : Space) : ga a (x-A)*ga b (x-B) = ga (a*b/(a+b)) (A-B)*ga (a+b) (x-(a+b)⁻¹ • (a • A+b • B)) := by
  simp only [ga, ← exp_add, nsq]; congr 1; simp; field_simp; ring
lemma ga_mi {a b : ℝ} (h : 0<a+b) (A B : Space) : Integrable fun x => ga a (x-A)*ga b (x-B) := by
  simp_rw [ga_mul h]; /-> ⊢ Integrable (fun x => ga (a * b / (a + b)) (A - B) * ga (a + b) (x - (a + b)⁻¹ • (a • A + b • B))) volume -/ exact ((ga_i h).comp_sub_right _).const_mul _
lemma ga_mint {a b : ℝ} (h : 0<a+b) (A B : Space) : ∫ x, ga a (x-A)*ga b (x-B) = ga (a*b/(a+b)) (A-B)*√(π/(a+b))^3 := by
  simp_rw [ga_mul h]; /-> ⊢ ∫ (x : Space), ga (a * b / (a + b)) (A - B) * ga (a + b) (x - (a + b)⁻¹ • (a • A + b • B)) = … -/ rw [integral_const_mul, integral_sub_right_eq_self (ga _), ga_int h]
lemma sI (f g : Sch) : Integrable fun x => f x*g x := (f.memLp 2).integrable_mul (g.memLp 2)
@[simp] lemma ssum {ι} (s : Finset ι) (f : ι → Sch) (x) : (∑ i ∈ s, f i) x = ∑ i ∈ s, f i x := by
  classical induction s using Finset.induction <;> simp [*]
def ip : Sch →ₗ[ℝ] Sch →ₗ[ℝ] ℝ := LinearMap.mk₂ ℝ (fun f g => ∫ x, f x*g x)
  (fun f g h => by simp [add_mul, integral_add (sI _ _) (sI _ _)])
  (fun c f g => by simp [mul_assoc, integral_const_mul])
  (fun f g h => by simp [mul_add, integral_add (sI _ _) (sI _ _)])
  (fun c f g => by simp [mul_left_comm _ c, integral_const_mul])
lemma ip_def (f g) : ip f g = ∫ x, f x*g x := rfl
lemma ip_c (f g) : ip f g = ip g f := by simp [ip_def, mul_comm]
lemma ip_0 (f) : 0 ≤ ip f f := integral_nonneg fun _ => mul_self_nonneg _
lemma ip_y (f g) {s : ℝ} (h : 0<s) : 2*ip f g ≤ s*ip f f+ip g g/s := by
  have := ip_0 (s • f-g)
  --> this : 0 ≤ (ip (s • f - g)) (s • f - g)
  simp [ip_c g f] at this
  --> this : s * (ip f) g ≤ s * (s * (ip f) f - (ip f) g) + (ip g) g
  field_simp; /-> ⊢ 2 * (ip f) g * s ≤ s ^ 2 * (ip f) f + (ip g) g -/ nlinarith
def dd (v : Space) : Sch →L[ℝ] Sch := LineDeriv.lineDerivOpCLM ℝ Sch v
lemma dd_ap (v f x) : dd v f x = fderiv ℝ f x v := rfl
lemma ip_d (v f g) : ip f (dd v g) = -ip (dd v f) g := SchwartzMap.integral_mul_lineDerivOp_right_eq_neg_left f g v
lemma dd_c (v w f) : dd v (dd w f) = dd w (dd v f) := by
  ext x
  --> x : Space  ⊢ ((dd v) ((dd w) f)) x = ((dd w) ((dd v) f)) x
  have h (v w) : dd v (dd w f) x = fderiv ℝ (fderiv ℝ f) x v w := by
    change fderiv ℝ (fun y => fderiv ℝ f y w) x v = _
    --> ⊢ (fderiv ℝ (fun y => (fderiv ℝ (⇑f) y) w) x) v = ((fderiv ℝ (fderiv ℝ ⇑f) x) v) w
    rw [fderiv_clm_apply (SchwartzMap.fderivCLM ℝ Space ℝ f).differentiableAt (c:=fderiv ℝ f) (by fun_prop)]; /-> ⊢ (fderiv ℝ (⇑f) x ∘SL fderiv ℝ (fun y => w) x + (fderiv ℝ (fderiv ℝ ⇑f) x).flip w) v = ((fderiv ℝ (fderiv ℝ ⇑f) x) v) w -/ simp
  rw [h,h]; /-> ⊢ ((fderiv ℝ (fderiv ℝ ⇑f) x) v) w = ((fderiv ℝ (fderiv ℝ ⇑f) x) w) v -/ exact (f.smooth 2).contDiffAt.isSymmSndFDerivAt (by simp) v w
def K : Sch →L[ℝ] Sch := -∑ k, dd (ee k) ∘L dd (ee k)
lemma K_def (f) : K f = -∑ k, dd (ee k) (dd (ee k) f) := by simp [K]
lemma ip_K (f g) : ip (K f) g = ∑ k, ip (dd (ee k) f) (dd (ee k) g) := by
  simp [K_def, ip_d]
lemma K_s (f g) : ip f (K g) = ip (K f) g := by rw [ip_c, ip_K, ip_K]; /-> ⊢ ∑ k, (ip ((dd (ee k)) g)) ((dd (ee k)) f) = ∑ k, (ip ((dd (ee k)) f)) ((dd (ee k)) g) -/ exact sum_congr rfl fun _ _ => ip_c _ _
lemma K_0 (f) : 0 ≤ ip (K f) f := by rw [ip_K]; /-> ⊢ 0 ≤ ∑ k, (ip ((dd (ee k)) f)) ((dd (ee k)) f) -/ exact sum_nonneg fun _ _ => ip_0 _
def tr (a : Space) : Sch →L[ℝ] Sch := SchwartzMap.compSubConstCLM ℝ a
@[simp] lemma tr_ap (a f x) : tr a f x = f (x-a) := rfl
@[simp] lemma tr_0 (f) : tr 0 f = f := by ext; /-> x✝ : Space  ⊢ ((tr 0) f) x✝ = f x✝ -/ simp
@[simp] lemma ip_tr (a f g) : ip (tr a f) (tr a g) = ip f g := integral_sub_right_eq_self (fun x => f x*g x) a
lemma dd_tr (v a f) : dd v (tr a f) = tr a (dd v f) := by
  ext x; /-> x : Space  ⊢ ((dd v) ((tr a) f)) x = ((tr a) ((dd v) f)) x -/ exact congrArg (· v) (fderiv_comp_sub (𝕜:=ℝ) (f:=f) (x:=x) a)
lemma K_tr (a f) : K (tr a f) = tr a (K f) := by simp [K_def, dd_tr]
abbrev Iso := Space ≃ₗᵢ[ℝ] Space
def ro (O : Iso) : Sch →L[ℝ] Sch := SchwartzMap.compCLMOfContinuousLinearEquiv ℝ O.toContinuousLinearEquiv
@[simp] lemma ro_ap (O f x) : ro O f x = f (O x) := rfl
lemma int_ro (O : Iso) (f : Space → ℝ) : ∫ x, f (O x) = ∫ x, f x := O.measurePreserving.integral_comp O.toHomeomorph.measurableEmbedding f
@[simp] lemma ip_ro (a f g) : ip (ro a f) (ro a g) = ip f g := int_ro a fun x => f x*g x
lemma K_ro (O f) : K (ro O f) = ro O (K f) := by
  have h (v f) : dd v (ro O f) = ro O (dd (O v) f) := SchwartzMap.lineDerivOp_compCLMOfContinuousLinearEquiv ℝ v _ f
  have := (SchwartzMap.laplacian_eq_sum ((EuclideanSpace.basisFun (Fin 3) ℝ).map O) f).symm.trans (SchwartzMap.laplacian_eq_sum (EuclideanSpace.basisFun (Fin 3) ℝ) f)
  --> this : ∑ i, LineDeriv.lineDerivOp (((EuclideanSpace.basisFun (Fin 3) ℝ).map O) i) (LineDeriv.lineDerivOp (((EuclideanSpace.basisFun (Fin 3) ℝ).map O) i) f) = ∑ i, LineDeriv.lineDerivOp ((EuclideanSpace.basisFun (Fin 3) ℝ) i) (LineDeriv.lineDerivOp ((EuclideanSpace.basisFun (Fin 3) ℝ) i) f)
  simp only [OrthonormalBasis.map_apply, EuclideanSpace.basisFun_apply] at this
  --> this : ∑ x, LineDeriv.lineDerivOp (O (EuclideanSpace.single x 1)) (LineDeriv.lineDerivOp (O (EuclideanSpace.single x 1)) f) = ∑ x, LineDeriv.lineDerivOp (EuclideanSpace.single x 1) (LineDeriv.lineDerivOp (EuclideanSpace.single x 1) f)
  simp only [K_def, h, map_neg, ← map_sum]
  --> ⊢ -(ro O) (∑ x, (dd (O (ee x))) ((dd (O (ee x))) f)) = -(ro O) (∑ k, (dd (ee k)) ((dd (ee k)) f))
  exact congrArg (fun g => -ro O g) this
lemma sbd (f : Sch) : ∃ C, ∀ x, ‖f x‖ ≤ C := ⟨_, SchwartzMap.norm_le_seminorm ℝ f⟩
lemma tr_d (f g v) (t : ℝ) : HasDerivAt (fun t : ℝ => ip f (tr (t • v) g)) (ip (dd v f) (tr (t • v) g)) t := by
  obtain ⟨C,hC⟩ := sbd (-dd v g)
  --> C : ℝ;  hC : ∀ (x : Space), ‖(-(dd v) g) x‖ ≤ C
  have := (hasDerivAt_integral_of_dominated_loc_of_deriv_le (μ:=volume) (x₀:=t) (F:=fun t x => f x*tr (t • v) g x) (F':=fun t x => f x*tr (t • v) (-dd v g) x) (bound:=fun x => ‖f x‖*C) Filter.univ_mem
    (.of_forall fun _ => (sI _ _).1) (sI _ _) (sI _ _).1 (.of_forall fun x t _ => by rw [norm_mul]; gcongr; exact hC _) (f.integrable.norm.mul_const _)
    (.of_forall fun x t _ => by
      --> x : Space;  x✝ : t ∈ Set.univ
      --> ⊢ HasDerivAt (fun x_1 => f x * ((tr (x_1 • v)) g) x) (f x * ((tr (t • v)) (-(dd v) g)) x) t
      have := (g.differentiableAt.hasFDerivAt.comp_hasDerivAt t (((hasDerivAt_id t).smul_const v).const_sub x)).const_mul (f x)
      --> this : HasDerivAt (fun y => f x * (⇑g ∘ fun x_1 => x - id x_1 • v) y) (f x * (fderiv ℝ (⇑g) (x - id t • v)) (-(1 • v))) t
      simpa [dd_ap] using this)).2
  --> this : HasDerivAt (fun n => ∫ (a : Space), f a * ((tr (n • v)) g) a) (∫ (a : Space), f a * ((tr (t • v)) (-(dd v) g)) a) t
  refine this.congr_deriv ?_
  --> ⊢ ∫ (a : Space), f a * ((tr (t • v)) (-(dd v) g)) a = (ip ((dd v) f)) ((tr (t • v)) g)
  rw [← ip_def]; /-> ⊢ (ip f) ((tr (t • v)) (-(dd v) g)) = (ip ((dd v) f)) ((tr (t • v)) g) -/ simp [← dd_tr, ip_d]
lemma interp0 (f g) (a d : ℝ) {t s : ℝ} (t0 : 0≤t) (t1 : t≤1) (h : 0<s) :
    2*ip f (tr ((a+t*d) • ee 2) g) ≤ (1-t)*(2*ip f (tr (a • ee 2) g))+t*(2*ip f (tr ((a+d) • ee 2) g))+d^2/8*(s*ip (K f) f+ip (K g) g/s) := by
  set C := s*ip (K f) f+ip (K g) g/s with hC
  --> ⊢ … ≤ … + d ^ 2 / 8 * C
  have C0 : 0≤C := by have := K_0 f; have := K_0 g; /-> this✝ : 0 ≤ (ip (K f)) f;  this : 0 ≤ (ip (K g)) g -/ positivity
  have k (f) : ip (dd (ee 2) f) (dd (ee 2) f) ≤ ip (K f) f := by
    rw [ip_K, Fin.sum_univ_three]; /-> ⊢ … ≤ (ip ((dd (ee 0)) f)) ((dd (ee 0)) f) + (ip ((dd (ee 1)) f)) ((dd (ee 1)) f) + (ip ((dd (ee 2)) f)) ((dd (ee 2)) f) -/ linarith [ip_0 (dd (ee 0) f), ip_0 (dd (ee 1) f)]
  have d1 (x : ℝ) : HasDerivAt (fun x : ℝ => 2*ip f (tr (x • ee 2) g)+C/2*x^2) (2*ip (dd (ee 2) f) (tr (x • ee 2) g)+C*x) x :=
    (((tr_d f g _ x).const_mul 2).add ((hasDerivAt_pow 2 x).const_mul _)).congr_deriv (by simp; /-> x : ℝ  ⊢ C / 2 * (2 * x) = C * x -/ ring)
  have := convexOn_of_hasDerivWithinAt2_nonneg convex_univ (fun x _ => (d1 x).continuousAt.continuousWithinAt) (fun x _ => (d1 x).hasDerivWithinAt)
    (fun x _ => (((tr_d _ g _ x).const_mul 2).add ((hasDerivAt_id x).const_mul C)).hasDerivWithinAt) (fun x _ => by
      --> x : ℝ;  x✝ : x ∈ interior Set.univ
      --> ⊢ 0 ≤ 2 * (ip ((dd (ee 2)) ((dd (ee 2)) f))) ((tr (x • ee 2)) g) + C * 1
      have := ip_y (dd (ee 2) f) (dd (ee 2) (tr (x • ee 2) g)) h
      --> this : 2 * (ip ((dd (ee 2)) f)) ((dd (ee 2)) ((tr (x • ee 2)) g)) ≤ s * (ip ((dd (ee 2)) f)) ((dd (ee 2)) f) + (ip ((dd (ee 2)) ((tr (x • ee 2)) g))) ((dd (ee 2)) ((tr (x • ee 2)) g)) / s
      rw [ip_d, dd_tr, ip_tr] at this
      --> this : 2 * -(ip ((dd (ee 2)) ((dd (ee 2)) f))) ((tr (x • ee 2)) g) ≤ … + (ip ((dd (ee 2)) g)) ((dd (ee 2)) g) / s
      grw [k f, k g] at this; /-> this : 2 * -(ip ((dd (ee 2)) ((dd (ee 2)) f))) ((tr (x • ee 2)) g) ≤ s * (ip (K f)) f + (ip (K g)) g / s -/ linarith)
  --> this : ConvexOn ℝ Set.univ fun x => 2 * (ip f) ((tr (x • ee 2)) g) + C / 2 * x ^ 2
  have := this.2 (Set.mem_univ a) (Set.mem_univ (a+d)) (sub_nonneg.2 t1) t0 (by ring)
  --> this : (fun x => …) ((1 - t) • a + t • (a + d)) ≤ (1 - t) • (fun x => 2 * (ip f) ((tr (x • ee 2)) g) + C / 2 * x ^ 2) a + t • (fun x => 2 * (ip f) ((tr (x • ee 2)) g) + C / 2 * x ^ 2) (a + d)
  simp only [smul_eq_mul, show (1-t)*a+t*(a+d) = a+t*d by ring] at this
  --> this : 2 * (ip f) ((tr ((a + t * d) • ee 2)) g) + C / 2 * (a + t * d) ^ 2 ≤ (1 - t) * (2 * (ip f) ((tr (a • ee 2)) g) + C / 2 * a ^ 2) + t * (2 * (ip f) ((tr ((a + d) • ee 2)) g) + C / 2 * (a + d) ^ 2)
  nlinarith [mul_nonneg C0 (sq_nonneg (d*(t-1/2)))]
lemma interp1 (f g) (a d : ℝ) {t s : ℝ} (t0 : 0≤t) (t1 : t≤1) (h : 0<s) :
    2*ip (K f) (tr ((a+t*d) • ee 2) g) ≤ (1-t)*(2*ip (K f) (tr (a • ee 2) g))+t*(2*ip (K f) (tr ((a+d) • ee 2) g))+d^2/8*(s*ip (K (K f)) f+ip (K (K g)) g/s) := by
  have := fun k => interp0 (dd (ee k) f) (dd (ee k) g) a d t0 t1 h
  --> this : ∀ (k : Fin 3), 2 * (ip ((dd (ee k)) f)) ((tr ((a + t * d) • ee 2)) ((dd (ee k)) g)) ≤ (1 - t) * (2 * (ip ((dd (ee k)) f)) ((tr (a • ee 2)) ((dd (ee k)) g))) + t * (2 * (ip ((dd (ee k)) f)) ((tr ((a + d) • ee 2)) ((dd (ee k)) g))) + d ^ 2 / 8 * (s * (ip (K ((dd (ee k)) f))) ((dd (ee k)) f) + (ip (K ((dd (ee k)) g))) ((dd (ee k)) g) / s)
  have c (v f) : dd v (K f) = K (dd v f) := by simp [K_def, dd_c v]
  rw [ip_K f, ip_K f, ip_K f, ip_K (K f), ip_K (K g)]
  --> ⊢ 2 * ∑ k, (ip ((dd (ee k)) f)) ((dd (ee k)) ((tr ((a + t * d) • ee 2)) g)) ≤ (1 - t) * (2 * ∑ k, (ip ((dd (ee k)) f)) ((dd (ee k)) ((tr (a • ee 2)) g))) + t * (2 * ∑ k, (ip ((dd (ee k)) f)) ((dd (ee k)) ((tr ((a + d) • ee 2)) g))) + d ^ 2 / 8 * (s * ∑ k, (ip ((dd (ee k)) (K f))) ((dd (ee k)) f) + (∑ k, (ip ((dd (ee k)) (K g))) ((dd (ee k)) g)) / s)
  simp only [Fin.sum_univ_three, dd_tr, c]
  linear_combination this 0+this 1+this 2
def Good (q : Sch → ℝ) (c : ℝ) : Prop := ∃ (n : ℕ) (z : Fin n → Sch), ∑ i, ip (z i) (z i) ≤ c ∧ ∀ ψ, q ψ ≤ ∑ i, ip (z i) ψ^2
lemma Good.mono {q c q' c'} (h : Good q c) (a : ∀ ψ, q' ψ ≤ q ψ) (b : c ≤ c') : Good q' c' := by
  obtain ⟨n,z,h,k⟩ := h; /-> n : ℕ;  z : Fin n → Sch;  h : ∑ i, (ip (z i)) (z i) ≤ c;  k : ∀ (ψ : Sch), q ψ ≤ ∑ i, (ip (z i)) ψ ^ 2 -/ exact ⟨n,z,h.trans b, fun ψ => (a ψ).trans (k ψ)⟩
lemma Good.add {q c q' c'} (h : Good q c) (h' : Good q' c') : Good (fun ψ => q ψ+q' ψ) (c+c') := by
  obtain ⟨n,z,h,k⟩ := h; obtain ⟨n',z',h',k'⟩ := h'
  --> n : ℕ;  z : Fin n → Sch;  h : ∑ i, (ip (z i)) (z i) ≤ c;  k : ∀ (ψ : Sch), q ψ ≤ ∑ i, (ip (z i)) ψ ^ 2
  --> n' : ℕ;  z' : Fin n' → Sch;  h' : ∑ i, (ip (z' i)) (z' i) ≤ c'
  --> k' : ∀ (ψ : Sch), q' ψ ≤ ∑ i, (ip (z' i)) ψ ^ 2
  exact ⟨n+n', Fin.append z z', by simpa [Fin.sum_univ_add] using add_le_add h h', fun ψ => by simpa [Fin.sum_univ_add] using add_le_add (k ψ) (k' ψ)⟩
lemma Good.one (z) {t : ℝ} (h : 0≤t) : Good (fun ψ => t*ip z ψ^2) (t*ip z z) :=
  ⟨1, fun _ => √t • z, by simp [← mul_assoc, h], fun _ => by simp [mul_pow, h]⟩
lemma Good.sum {ι} (s : Finset ι) {q : ι → Sch → ℝ} {c : ι → ℝ} (h : ∀ i ∈ s, Good (q i) (c i)) : Good (fun ψ => ∑ i ∈ s, q i ψ) (∑ i ∈ s, c i) := by
  classical
  induction s using Finset.induction with
  --> h : ∀ i ∈ ∅, Good (q i) (c i)  ⊢ Good (fun ψ => ∑ i ∈ ∅, q i ψ) (∑ i ∈ ∅, c i)
  | empty => simpa using Good.one 0 le_rfl
  --> a : ι;  ha : a ∉ s;  ih : (∀ i ∈ s, Good (q i) (c i)) → Good (fun ψ => ∑ i ∈ s, q i ψ) (∑ i ∈ s, c i)
  --> h : ∀ i ∈ insert a s, Good (q i) (c i)
  --> ⊢ Good (fun ψ => ∑ i ∈ insert a s, q i ψ) (∑ i ∈ insert a s, c i)
  | insert a s ha ih => simp only [sum_insert ha]; /-> ⊢ Good (fun ψ => q a ψ + ∑ i ∈ s, q i ψ) (c a + ∑ i ∈ s, c i) -/ exact (h a (by simp)).add (ih fun i hi => h i (by simp [hi]))
lemma ip_tr' (a f g) : ip f (tr (-a) g) = ip (tr a f) g := by
  rw [← ip_tr a]; congr 1; ext; /-> ⊢ ((tr a) ((tr (-a)) g)) x✝ = g x✝ -/ simp
lemma Good.mv {q c} (h : Good q c) (O a) : Good (fun ψ => q (ro O (tr (-a) ψ))) c := by
  obtain ⟨n,z,h,k⟩ := h
  --> n : ℕ;  z : Fin n → Sch;  h : ∑ i, (ip (z i)) (z i) ≤ c;  k : ∀ (ψ : Sch), q ψ ≤ ∑ i, (ip (z i)) ψ ^ 2
  refine ⟨n, fun i => tr a (ro O.symm (z i)), by simpa using h, fun ψ => (k _).trans_eq (sum_congr rfl fun i _ => ?_)⟩
  --> ψ : Sch;  i : Fin n;  x✝ : i ∈ univ
  --> ⊢ (ip (z i)) ((ro O) ((tr (-a)) ψ)) ^ 2 = (ip ((fun i => (tr a) ((ro (LinearIsometryEquiv.symm O)) (z i))) i)) ψ ^ 2
  rw [← ip_tr', ← ip_ro O (ro O.symm _)]; congr 3; ext; /-> ⊢ (z i) x✝ = ((ro O) ((ro (LinearIsometryEquiv.symm O)) (z i))) x✝ -/ simp

abbrev Sp := Metric.sphere (0:Space) 1
def sm : Measure Sp := (volume : Measure Space).toSphere
instance : IsFiniteMeasure sm := by unfold sm; infer_instance
instance : sm.IsOpenPosMeasure := by unfold sm; infer_instance
instance : Nonempty Sp := ⟨⟨ee 0, by simp [ee]⟩⟩
def si (f : Space → ℝ) : ℝ := ∫ x : Sp, f x ∂sm
lemma spI {f : Sp → ℝ} (h : Continuous f) : Integrable f sm := h.integrable_of_hasCompactSupport (.of_compactSpace _)
lemma si_congr {f g : Space → ℝ} (h : ∀ x, ‖x‖=1 → f x = g x) : si f = si g := integral_congr_ae (.of_forall fun x => h x (by simp))
lemma si_add {f g : Space → ℝ} (a : Continuous f := by fun_prop) (b : Continuous g := by fun_prop) : si (fun x => f x+g x) = si f+si g := integral_add (spI (by fun_prop)) (spI (by fun_prop))
lemma si_sub {f g : Space → ℝ} (a : Continuous f := by fun_prop) (b : Continuous g := by fun_prop) : si (fun x => f x-g x) = si f-si g := integral_sub (spI (by fun_prop)) (spI (by fun_prop))
lemma si_mul (c : ℝ) (f : Space → ℝ) : si (fun x => c*f x) = c*si f := integral_const_mul _ _
lemma si_sum {ι} (s : Finset ι) {f : ι → Space → ℝ} (a : ∀ i, Continuous (f i)) : si (fun x => ∑ i ∈ s, f i x) = ∑ i ∈ s, si (f i) := integral_finset_sum _ fun _ _ => spI (by fun_prop)
lemma polar {f : Space → ℝ} (h : Integrable f) : IntegrableOn (fun r : ℝ => r^2*si fun x => f (r • x)) (Set.Ioi 0) ∧ ∫ x, f x = ∫ r : ℝ in Set.Ioi 0, r^2*si fun x => f (r • x) := …  -- left out, as it's proved elsewhere
lemma si_c {F : ℝ → Space → ℝ} (h : Continuous fun p : ℝ × Space => F p.1 p.2) : Continuous fun t => si (F t) := by
  have := continuous_parametric_integral_of_continuous (μ:=sm) (f:=fun t (x : Sp) => F t x) (h.comp (continuous_id.prodMap continuous_subtype_val)) isCompact_univ
  simpa [si] using this
lemma si_d {F G : ℝ → Space → ℝ} (hF : ∀ t, Continuous (F t)) (h : Continuous fun p : ℝ × Space => G p.1 p.2) (d : ∀ t x, HasDerivAt (F · x) (G t x) t) (t) : HasDerivAt (fun t => si (F t)) (si (G t)) t := …  -- left out, as it's proved elsewhere
def gm : ℕ → ℝ
  | 0 => √π/4
  | n+1 => (n+3/2)*gm n
lemma gm_pos (n) : 0<gm n := by induction n <;> unfold gm <;> positivity
lemma mom {a : ℝ} (h : 0<a) (n : ℕ) : ∫ r : ℝ in Set.Ioi 0, r^(2*n+2)*exp (-a*r^2) = gm n/√a^(2*n+3) := by
  have := integral_rpow_mul_exp_neg_mul_rpow (p:=2) (q:=(2*n+2:ℕ)) two_pos (lt_of_lt_of_le (by norm_num) (Nat.cast_nonneg _)) h
  --> this : ∫ (x : ℝ) in Set.Ioi 0, x ^ ↑(2 * n + 2) * rexp (-a * x ^ 2) = a ^ (-(↑(2 * n + 2) + 1) / 2) * (1 / 2) * Gamma ((↑(2 * n + 2) + 1) / 2)
  simp only [rpow_natCast, rpow_two] at this
  --> this : ∫ (x : ℝ) in Set.Ioi 0, x ^ (2 * n + 2) * rexp (-a * x ^ 2) = …
  have g (n : ℕ) : Gamma ((2*n+2+1)/2) = 2*gm n := by
    induction n with
    --> this : ∫ (x : ℝ) in Set.Ioi 0, x ^ (2 * n + 2) * rexp (-a * x ^ 2) = a ^ (-(↑(2 * n + 2) + 1) / 2) * (1 / 2) * Gamma ((↑(2 * n + 2) + 1) / 2)
    --> ⊢ Gamma ((2 * ↑0 + 2 + 1) / 2) = 2 * gm 0
    | zero => rw [show (2*(0:ℕ)+2+1)/2 = (1/2+1:ℝ) by norm_num, Gamma_add_one (by simp), Gamma_one_half_eq, gm]; /-> ⊢ 1 / 2 * √π = 2 * (√π / 4) -/ ring
    --> ih : Gamma ((2 * ↑n + 2 + 1) / 2) = 2 * gm n  ⊢ Gamma ((2 * ↑(n + 1) + 2 + 1) / 2) = 2 * gm (n + 1)
    | succ n ih => rw [show (2*(n+1:ℕ)+2+1)/2 = ((2*n+2+1)/2+1:ℝ) by push_cast; ring, Gamma_add_one (by positivity), ih, gm]; /-> ⊢ (2 * ↑n + 2 + 1) / 2 * (2 * gm n) = 2 * ((↑n + 3 / 2) * gm n) -/ ring
  rw [this, sqrt_eq_rpow, ← rpow_natCast, ← rpow_mul h.le, neg_div, rpow_neg h.le]; push_cast; rw [g]; /-> ⊢ (a ^ ((2 * ↑n + 2 + 1) / 2))⁻¹ * (1 / 2) * (2 * gm n) = gm n / a ^ (1 / 2 * (2 * ↑n + 3)) -/ ring_nf
lemma momI {a : ℝ} (h : 0<a) (n : ℕ) : Integrable fun r : ℝ => r^n*exp (-a*r^2) := by
  simpa using integrable_rpow_mul_exp_neg_mul_sq h (s:=n) (lt_of_lt_of_le (by norm_num) (Nat.cast_nonneg _))
lemma si_ro (O : Iso) {f : Space → ℝ} (h : Continuous f) : si (fun x => f (O x)) = si f := by
  have k (f : Space → ℝ) (h : Continuous f) : ∫ x, f (‖x‖⁻¹ • x)*ga 1 x = si f*gm 0 := by
    obtain ⟨C,hC⟩ := (isCompact_closedBall (0:Space) 1).exists_bound_of_continuousOn h.continuousOn
    --> C : ℝ;  hC : ∀ x ∈ Metric.closedBall 0 1, ‖f x‖ ≤ C
    rw [(polar ((ga_i one_pos).bdd_mul (c:=C) (Measurable.aestronglyMeasurable (by fun_prop)) (.of_forall fun x => hC _ (by simp [norm_smul, inv_mul_le_one])))).2]
    --> ⊢ (∫ (r : ℝ) in Set.Ioi 0, r ^ 2 * si fun x => f (‖r • x‖⁻¹ • r • x) * ga 1 (r • x)) = si f * gm 0
    have := mom one_pos 0
    --> this : ∫ (r : ℝ) in Set.Ioi 0, r ^ (2 * 0 + 2) * rexp (-1 * r ^ 2) = gm 0 / √1 ^ (2 * 0 + 3)
    simp only [sqrt_one, one_pow, div_one] at this
    --> this : ∫ (r : ℝ) in Set.Ioi 0, r ^ (2 * 0 + 2) * rexp (-1 * r ^ 2) = gm 0
    rw [← this, ← integral_const_mul]
    --> ⊢ … = ∫ (a : ℝ) in Set.Ioi 0, si f * (a ^ (2 * 0 + 2) * rexp (-1 * a ^ 2))
    refine setIntegral_congr_fun measurableSet_Ioi fun r (hr : 0<r) => ?_
    --> r : ℝ;  hr : 0 < r
    --> ⊢ (r ^ 2 * si fun x => f (‖r • x‖⁻¹ • r • x) * ga 1 (r • x)) = si f * (r ^ (2 * 0 + 2) * rexp (-1 * r ^ 2))
    rw [si_congr (g:=fun x => exp (-1*r^2)*f x), si_mul]; /-> ⊢ r ^ 2 * (rexp (-1 * r ^ 2) * si f) = si f * (r ^ (2 * 0 + 2) * rexp (-1 * r ^ 2)) -/ · ring
    --> ⊢ ∀ (x : Space), ‖x‖ = 1 → f (‖r • x‖⁻¹ • r • x) * ga 1 (r • x) = rexp (-1 * r ^ 2) * f x
    intro x hx; /-> x : Space;  hx : ‖x‖ = 1 -/ simp [ga, norm_smul, hx, abs_of_pos hr, hr.ne', mul_comm]
  apply mul_right_cancel₀ (gm_pos 0).ne'
  --> ⊢ (si fun x => f (O x)) * gm 0 = si f * gm 0
  rw [← k f h, ← k _ (by fun_prop), ← int_ro O fun x => f (‖x‖⁻¹ • x)*ga 1 x]; /-> ⊢ ∫ (x : Space), f (O (‖x‖⁻¹ • x)) * ga 1 x = ∫ (x : Space), f (‖O x‖⁻¹ • O x) * ga 1 (O x) -/ simp [ga]
def rt (k : Fin 3) (c s : ℝ) (x : Space) : Space := x+((c-1)*x k-s*x (k+1)) • ee k+(s*x k+(c-1)*x (k+1)) • ee (k+1)
def vf (k : Fin 3) (x : Space) : Space := x k • ee (k+1)-x (k+1) • ee k
def LL (k : Fin 3) (f : Space → ℝ) (x : Space) : ℝ := fderiv ℝ f x (vf k x)
lemma LL_c (k) {f} (h : ContDiff ℝ 1 f) : Continuous (LL k f) := (h.continuous_fderiv (by simp)).clm_apply (by unfold vf; fun_prop)
lemma si_L (k) {f} (h : ContDiff ℝ 1 f) : si (LL k f) = 0 := …  -- left out, as it's proved elsewhere
lemma si_LL (k) {f g} (h : ContDiff ℝ 1 f) (h' : ContDiff ℝ 1 g) : si (fun x => LL k f x*g x) = -si fun x => f x*LL k g x := by
  rw [eq_neg_iff_add_eq_zero, ← si_add ((LL_c k h).fun_mul h'.continuous) (h.continuous.fun_mul (LL_c k h')), ← si_L k (h.mul h')]
  --> ⊢ (si fun x => LL k f x * g x + f x * LL k g x) = si (LL k fun x => f x * g x)
  congr 1; ext x; simp [LL, fderiv_fun_mul (h.differentiable (by simp) x) (h'.differentiable (by simp) x)]; /-> x : Space  ⊢ (fderiv ℝ f x) (vf k x) * g x + f x * (fderiv ℝ g x) (vf k x) = f x * (fderiv ℝ g x) (vf k x) + g x * (fderiv ℝ f x) (vf k x) -/ ring
lemma LL_e (k f x) : LL k f x = x k*fderiv ℝ f x (ee (k+1))-x (k+1)*fderiv ℝ f x (ee k) := by simp [LL, vf]
lemma lagr (f g x) : ∑ k, LL k f x*LL k g x = ‖x‖^2*∑ k, fderiv ℝ f x (ee k)*fderiv ℝ g x (ee k)-fderiv ℝ f x x*fderiv ℝ g x x := by
  rw [clm3 (fderiv ℝ f x) x, clm3 (fderiv ℝ g x) x]; simp [LL_e, Fin.sum_univ_three, nsq]; ring
def cu (x : Space) : ℂ := x 0+x 1*Complex.I
def cv (x : Space) : ℂ := -x 0+x 1*Complex.I
def st (x : Space) (f : ℤ → ℂ) (m : ℤ) : ℂ := x 2*f m+cu x/2*f (m-1)+cv x/2*f (m+1)
def Q (x : Space) : ℕ → ℤ → ℂ
  | 0 => fun _ => 0
  | 1 => fun m => if m=0 then 1 else 0
  | n+2 => fun m => st x (Q x (n+1)) m/(n+1)
lemma Q_e (x n m) : st x (Q x n) m = n*Q x (n+1) m := by
  cases n with
  --> ⊢ st x (Q x 0) m = ↑0 * Q x (0 + 1) m
  | zero => simp [st,Q]
  --> ⊢ st x (Q x (n + 1)) m = ↑(n + 1) * Q x (n + 1 + 1) m
  | succ n => have := Nat.cast_add_one_ne_zero (R:=ℂ) n; rw [Q]; push_cast; /-> this : ↑n + 1 ≠ 0  ⊢ st x (Q x (n + 1)) m = (↑n + 1) * (st x (Q x (n + 1)) m / (↑n + 1)) -/ field_simp
@[fun_prop] lemma Q_t (n m) : Function.HasTemperateGrowth (fun x => Q x n m) := by
  have c (k) : Function.HasTemperateGrowth (fun x : Space => (x k:ℂ)) := (Complex.ofRealCLM ∘L EuclideanSpace.proj k).hasTemperateGrowth
  induction n using Nat.twoStepInduction generalizing m with
  --> ⊢ Function.HasTemperateGrowth fun x => Q x 0 m
  | zero => exact .const _
  --> ⊢ Function.HasTemperateGrowth fun x => Q x 1 m
  | one => exact .const (Q 0 1 m)
  | more n _ ih =>
    --> a✝ : ∀ (m : ℤ), Function.HasTemperateGrowth fun x => Q x n m
    --> ih : ∀ (m : ℤ), Function.HasTemperateGrowth fun x => Q x (n + 1) m
    --> ⊢ Function.HasTemperateGrowth fun x => Q x (n + 2) m
    simp only [Q,st,cu,cv,div_eq_mul_inv]
    --> ⊢ Function.HasTemperateGrowth fun x => (↑(x.ofLp 2) * Q x (n + 1) m + (↑(x.ofLp 0) + ↑(x.ofLp 1) * Complex.I) * 2⁻¹ * Q x (n + 1) (m - 1) + (-↑(x.ofLp 0) + ↑(x.ofLp 1) * Complex.I) * 2⁻¹ * Q x (n + 1) (m + 1)) * (↑n + 1)⁻¹
    exact ((((c 2).mul (ih _)).add ((((c 0).add ((c 1).mul (.const _))).mul (.const _)).mul (ih _))).add ((((c 0).neg.add ((c 1).mul (.const _))).mul (.const _)).mul (ih _))).mul (.const _)
@[fun_prop] lemma Q_cd (n m) : ContDiff ℝ 1 (fun x => Q x n m) := (Q_t n m).1.of_le (by simp)
@[fun_prop] lemma Q_c (n m) : Continuous (fun x => Q x n m) := (Q_cd n m).continuous
lemma Q_d (x v n m) (t : ℝ) : HasDerivAt (fun t : ℝ => Q (x+t • v) n m) (st v (Q (x+t • v) (n-1)) m) t := by
  have c (k) : HasDerivAt (fun t : ℝ => ((x+t • v) k:ℂ)) (v k) t := by
    simpa using (((hasDerivAt_id t).mul_const (v k)).const_add (x k)).ofReal_comp
  induction n using Nat.twoStepInduction generalizing m with
  --> ⊢ HasDerivAt (fun t => Q (x + t • v) 0 m) (st v (Q (x + t • v) (0 - 1)) m) t
  | zero => simpa [st,Q] using hasDerivAt_const _ _
  --> ⊢ HasDerivAt (fun t => Q (x + t • v) 1 m) (st v (Q (x + t • v) (1 - 1)) m) t
  | one => simpa [st,Q] using hasDerivAt_const _ _
  | more n _ ih =>
    --> a✝ : ∀ (m : ℤ), HasDerivAt (fun t => Q (x + t • v) n m) (st v (Q (x + t • v) (n - 1)) m) t
    --> ih : ∀ (m : ℤ), HasDerivAt (fun t => Q (x + t • v) (n + 1) m) (st v (Q (x + t • v) (n + 1 - 1)) m) t
    --> ⊢ HasDerivAt (fun t => Q (x + t • v) (n + 2) m) (st v (Q (x + t • v) (n + 2 - 1)) m) t
    refine (((((c 2).fun_mul (ih m)).fun_add ((((c 0).fun_add ((c 1).mul_const Complex.I)).div_const 2).fun_mul (ih (m-1)))).fun_add ((((c 0).fun_neg.fun_add ((c 1).mul_const Complex.I)).div_const 2).fun_mul (ih (m+1)))).div_const (n+1:ℂ)).congr_deriv ?_
    rw [div_eq_iff (Nat.cast_add_one_ne_zero n), show n+2-1 = n+1 from rfl]
    generalize x+t • v = y
    --> y : Space
    --> ⊢ ↑(v.ofLp 2) * Q y (n + 1) m + ↑(y.ofLp 2) * st v (Q y (n + 1 - 1)) m + ((↑(v.ofLp 0) + ↑(v.ofLp 1) * Complex.I) / 2 * Q y (n + 1) (m - 1) + (↑(y.ofLp 0) + ↑(y.ofLp 1) * Complex.I) / 2 * st v (Q y (n + 1 - 1)) (m - 1)) + ((-↑(v.ofLp 0) + ↑(v.ofLp 1) * Complex.I) / 2 * Q y (n + 1) (m + 1) + (-↑(y.ofLp 0) + ↑(y.ofLp 1) * Complex.I) / 2 * st v (Q y (n + 1 - 1)) (m + 1)) = st v (Q y (n + 1)) m * (↑n + 1)
    linear_combination (norm := (simp only [st,cu,cv,Nat.add_sub_cancel,add_sub_cancel_right,sub_add_cancel]; ring)) v 2*Q_e y n m+cu v/2*Q_e y n (m-1)+cv v/2*Q_e y n (m+1)
lemma Q_a (x n) (m : ℤ) : 2*m*Q x (n+1) m = cu x*Q x n (m-1)-cv x*Q x n (m+1) := by
  induction n generalizing m with
  --> ⊢ 2 * ↑m * Q x (0 + 1) m = cu x * Q x 0 (m - 1) - cv x * Q x 0 (m + 1)
  | zero => simp [Q]
  | succ n ih =>
    --> ih : ∀ (m : ℤ), 2 * ↑m * Q x (n + 1) m = cu x * Q x n (m - 1) - cv x * Q x n (m + 1)
    --> ⊢ 2 * ↑m * Q x (n + 1 + 1) m = cu x * Q x (n + 1) (m - 1) - cv x * Q x (n + 1) (m + 1)
    apply mul_left_cancel₀ (Nat.cast_add_one_ne_zero (R:=ℂ) n)
    --> ⊢ (↑n + 1) * (2 * ↑m * Q x (n + 1 + 1) m) = (↑n + 1) * (cu x * Q x (n + 1) (m - 1) - cv x * Q x (n + 1) (m + 1))
    linear_combination (norm := (simp only [st,add_sub_cancel_right,sub_add_cancel]; push_cast; ring)) -2*m*Q_e x (n+1) m+x 2*ih m+cu x/2*ih (m-1)+cv x/2*ih (m+1)+cu x*Q_e x n (m-1)-cv x*Q_e x n (m+1)
lemma Q_u (x n) (m : ℤ) : (n+m)*Q x (n+1) m = x 2*Q x n m+cu x*Q x n (m-1) := by
  linear_combination (norm := (unfold st; ring)) Q_a x n m/2-Q_e x n m
lemma Q_v (x n) (m : ℤ) : (n-m)*Q x (n+1) m = x 2*Q x n m+cv x*Q x n (m+1) := by
  linear_combination (norm := (unfold st; ring)) -Q_a x n m/2-Q_e x n m
lemma Q_z (x) (h : ‖x‖=1) (n : ℕ) (m : ℤ) : (2*n+1)*(x 2*Q x (n+1) m) = Q x n m+(n+1-m)*(n+1+m)*Q x (n+2) m := by
  have : (x 2:ℂ)^2-cu x*cv x = 1 := by
    have := nsq x; rw [h] at this
    --> this : 1 ^ 2 = x.ofLp 0 ^ 2 + x.ofLp 1 ^ 2 + x.ofLp 2 ^ 2
    apply Complex.ext <;> simp [cu,cv,sq] <;> linarith
  linear_combination (norm := (simp only [sub_add_cancel]; push_cast; ring)) x 2*Q_u x n m-cu x*Q_v x n (m-1)-(n+1-m)*Q_u x (n+1) m+Q x n m*this
lemma Q_0 (x l) (m : ℤ) (h : l < m.natAbs) : Q x (l+1) m = 0 := by
  induction l generalizing m with
  --> h : 0 < m.natAbs  ⊢ Q x (0 + 1) m = 0
  | zero => simp [Q]; /-> ⊢ ¬m = 0 -/ omega
  --> n : ℕ;  ih : ∀ (m : ℤ), n < m.natAbs → Q x (n + 1) m = 0;  h : n + 1 < m.natAbs
  --> ⊢ Q x (n + 1 + 1) m = 0
  | succ n ih => simp [Q,st,ih m (by omega),ih (m-1) (by omega),ih (m+1) (by omega)]
lemma Q_h (x) (r : ℝ) (l m) : Q (r • x) (l+1) m = r^l*Q x (l+1) m := by
  induction l generalizing m with
  --> ⊢ Q (r • x) (0 + 1) m = ↑r ^ 0 * Q x (0 + 1) m
  | zero => simp [Q]
  --> n : ℕ;  ih : ∀ (m : ℤ), Q (r • x) (n + 1) m = ↑r ^ n * Q x (n + 1) m
  --> ⊢ Q (r • x) (n + 1 + 1) m = ↑r ^ (n + 1) * Q x (n + 1 + 1) m
  | succ n ih => simp [Q,st,ih,cu,cv]; ring
lemma Q_j (x l) (m : ℤ) : (starRingEnd ℂ) (Q x (l+1) m) = ((-1:ℝ)^m:ℝ)*Q x (l+1) (-m) := by
  induction l generalizing m with
  --> ⊢ (starRingEnd ℂ) (Q x (0 + 1) m) = ↑((-1) ^ m) * Q x (0 + 1) (-m)
  | zero => by_cases h : m=0 <;> simp [Q,h]
  --> n : ℕ;  ih : ∀ (m : ℤ), (starRingEnd ℂ) (Q x (n + 1) m) = ↑((-1) ^ m) * Q x (n + 1) (-m)
  --> ⊢ (starRingEnd ℂ) (Q x (n + 1 + 1) m) = ↑((-1) ^ m) * Q x (n + 1 + 1) (-m)
  | succ n ih => simp [Q,st,ih,cu,cv,zpow_add₀,zpow_sub₀,map_ofNat]; ring_nf
def W (c : ℂ) (n : ℕ) (m : ℤ) (x : Space) : ℝ := (c*Q x n m).re
@[fun_prop] lemma W_t (c n m) : Function.HasTemperateGrowth (W c n m) := Complex.reCLM.hasTemperateGrowth.comp ((Function.HasTemperateGrowth.const c).mul (Q_t n m))
@[fun_prop] lemma W_cd (c n m) : ContDiff ℝ 1 (W c n m) := (W_t c n m).1.of_le (by simp)
@[fun_prop] lemma W_c (c n m) : Continuous (W c n m) := (W_cd c n m).continuous
@[fun_prop] lemma W_df (c n m) : Differentiable ℝ (W c n m) := (W_cd c n m).differentiable (by simp)
lemma W_l (c n m x v) (t : ℝ) : HasDerivAt (fun t : ℝ => W c n m (x+t • v)) (c*st v (Q (x+t • v) (n-1)) m).re t :=
  Complex.reCLM.hasFDerivAt.comp_hasDerivAt t ((Q_d x v n m t).const_mul c)
lemma W_d (c n m x v) : fderiv ℝ (W c n m) x v = (c*st v (Q x (n-1)) m).re := by
  rw [← (W_df c n m x).lineDeriv_eq_fderiv, lineDeriv, (W_l ..).deriv]; /-> ⊢ (c * st v (Q (x + 0 • v) (n - 1)) m).re = (c * st v (Q x (n - 1)) m).re -/ simp
lemma W_e (c n m x) : fderiv ℝ (W c n m) x x = (n-1)*W c n m x := by
  rw [W_d,Q_e]; cases n <;> simp [W,Q]; /-> ⊢ c.re * (↑n✝ * (Q x (n✝ + 1) m).re) - c.im * (↑n✝ * (Q x (n✝ + 1) m).im) = ↑n✝ * (c.re * (Q x (n✝ + 1) m).re - c.im * (Q x (n✝ + 1) m).im) -/ ring
lemma W_h (c l m) : ∃ g : Fin 3 → Space → ℝ, (∀ k, ContDiff ℝ 1 (g k)) ∧ (∀ k x, fderiv ℝ (W c (l+1) m) x (ee k) = g k x) ∧ (∀ k x, fderiv ℝ (g k) x x = (l-1)*g k x) ∧ ∀ x, ∑ k, fderiv ℝ (g k) x (ee k) = 0 := by
  refine ⟨fun k x => W (c*ee k 2) l m x+W (c*cu (ee k)/2) l (m-1) x+W (c*cv (ee k)/2) l (m+1) x, by fun_prop, fun k x => ?_, fun k x => ?_, fun x => ?_⟩
  --> k : Fin 3;  x : Space
  --> ⊢ (fderiv ℝ (W c (l + 1) m) x) (ee k) = (fun k x => W (c * ↑((ee k).ofLp 2)) l m x + W (c * cu (ee k) / 2) l (m - 1) x + W (c * cv (ee k) / 2) l (m + 1) x) k x
  · simp only [W_d,W,← Complex.add_re,st,Nat.add_sub_cancel]; /-> ⊢ (c * (↑((ee k).ofLp 2) * Q x l m + cu (ee k) / 2 * Q x l (m - 1) + cv (ee k) / 2 * Q x l (m + 1))).re = (c * ↑((ee k).ofLp 2) * Q x l m + c * cu (ee k) / 2 * Q x l (m - 1) + c * cv (ee k) / 2 * Q x l (m + 1)).re -/ ring_nf
  --> k : Fin 3;  x : Space
  --> ⊢ (fderiv ℝ ((fun k x => W (c * ↑((ee k).ofLp 2)) l m x + W (c * cu (ee k) / 2) l (m - 1) x + W (c * cv (ee k) / 2) l (m + 1) x) k) x) x = (↑l - 1) * (fun k x => W (c * ↑((ee k).ofLp 2)) l m x + W (c * cu (ee k) / 2) l (m - 1) x + W (c * cv (ee k) / 2) l (m + 1) x) k x
  · simp (disch:=fun_prop) only [fderiv_fun_add, ContinuousLinearMap.add_apply, W_e]; /-> ⊢ (↑l - 1) * W (c * ↑((ee k).ofLp 2)) l m x + (↑l - 1) * W (c * cu (ee k) / 2) l (m - 1) x + (↑l - 1) * W (c * cv (ee k) / 2) l (m + 1) x = (↑l - 1) * (… + W (c * cv (ee k) / 2) l (m + 1) x) -/ ring
  --> x : Space
  --> ⊢ ∑ k, (fderiv ℝ ((fun k x => W (c * ↑((ee k).ofLp 2)) l m x + W (c * cu (ee k) / 2) l (m - 1) x + W (c * cv (ee k) / 2) l (m + 1) x) k) x) (ee k) = 0
  · simp (disch:=fun_prop) only [fderiv_fun_add, ContinuousLinearMap.add_apply, W_d]
    --> ⊢ ∑ x_1, ((c * ↑((ee x_1).ofLp 2) * st (ee x_1) (Q x (l - 1)) m).re + (c * cu (ee x_1) / 2 * st (ee x_1) (Q x (l - 1)) (m - 1)).re + (c * cv (ee x_1) / 2 * st (ee x_1) (Q x (l - 1)) (m + 1)).re) = 0
    simp [Fin.sum_univ_three,st,cu,cv]; ring
@[simp] lemma co_d (k : Fin 3) (x v : Space) : fderiv ℝ (fun x : Space => x k) x v = v k :=
  congrArg (· v) ((EuclideanSpace.proj k : Space →L[ℝ] ℝ).fderiv (x:=x))
def EE (f g : Space → ℝ) := si fun x => ∑ k, LL k f x*LL k g x
lemma EE_s {f g} (a : ContDiff ℝ 1 f) (b : ContDiff ℝ 1 g) : EE f g = ∑ k, si fun x => LL k f x*LL k g x := si_sum _ fun k => (LL_c k a).mul (LL_c k b)
lemma EE_c (f g) : EE f g = EE g f := by simp [EE,mul_comm]
def sp (f g : Space → ℝ) := si fun x => f x*g x
lemma sp_c (f g) : sp f g = sp g f := by simp [sp,mul_comm]
lemma green (c l m) {f} (hf : ContDiff ℝ 1 f) : EE f (W c (l+1) m) = l*(l+1)*sp f (W c (l+1) m) := by
  obtain ⟨g,g1,g2,g3,g4⟩ := W_h c l m
  --> g : Fin 3 → Space → ℝ;  g1 : ∀ (k : Fin 3), ContDiff ℝ 1 (g k)
  --> g2 : ∀ (k : Fin 3) (x : Space), (fderiv ℝ (W c (l + 1) m) x) (ee k) = g k x
  --> g3 : ∀ (k : Fin 3) (x : Space), (fderiv ℝ (g k) x) x = (↑l - 1) * g k x
  --> g4 : ∀ (x : Space), ∑ k, (fderiv ℝ (g k) x) (ee k) = 0
  have gd k := (g1 k).differentiable (by simp)
  --> gd : ∀ (k : Fin 3), Differentiable ℝ (g k)
  have e (k) : LL k (W c (l+1) m) = fun x => x k*g (k+1) x-x (k+1)*g k x := by ext; /-> x✝ : Space  ⊢ LL k (W c (l + 1) m) x✝ = x✝.ofLp k * g (k + 1) x✝ - x✝.ofLp (k + 1) * g k x✝ -/ simp [LL_e,g2]
  have cd (k) : ContDiff ℝ 1 (LL k (W c (l+1) m)) := by rw [e]; /-> ⊢ ContDiff ℝ 1 fun x => x.ofLp k * g (k + 1) x - x.ofLp (k + 1) * g k x -/ fun_prop
  simp only [EE_s hf (W_cd ..), si_LL _ hf (cd _), sum_neg_distrib]
  --> ⊢ (-∑ x, si fun x_1 => f x_1 * LL x (LL x (W c (l + 1) m)) x_1) = ↑l * (↑l + 1) * sp f (W c (l + 1) m)
  rw [← si_sum _ fun k => hf.continuous.fun_mul (LL_c k (cd k)), ← neg_one_mul, sp, ← si_mul, ← si_mul]
  --> ⊢ (si fun x => -1 * ∑ i, f x * LL i (LL i (W c (l + 1) m)) x) = si fun x => ↑l * (↑l + 1) * (f x * W c (l + 1) m x)
  refine si_congr fun x _ => ?_
  --> x : Space;  x✝ : ‖x‖ = 1
  --> ⊢ -1 * ∑ i, f x * LL i (LL i (W c (l + 1) m)) x = ↑l * (↑l + 1) * (f x * W c (l + 1) m x)
  have a := W_e c (l+1) m x
  --> a : (fderiv ℝ (W c (l + 1) m) x) x = (↑(l + 1) - 1) * W c (l + 1) m x
  rw [clm3] at a; simp only [g2] at a; push_cast at a
  --> a : x.ofLp 0 * g 0 x + x.ofLp 1 * g 1 x + x.ofLp 2 * g 2 x = (↑l + 1 - 1) * W c (l + 1) m x
  have b k := (clm3 _ _).symm.trans (g3 k x)
  --> b : ∀ (k : Fin 3), x.ofLp 0 * (fderiv ℝ (g k) x) (ee 0) + x.ofLp 1 * (fderiv ℝ (g k) x) (ee 1) + x.ofLp 2 * (fderiv ℝ (g k) x) (ee 2) = (↑l - 1) * g k x
  have d := g4 x
  --> d : ∑ k, (fderiv ℝ (g k) x) (ee k) = 0
  simp only [e, LL_e]
  --> ⊢ -1 * ∑ x_1, f x * (x.ofLp x_1 * (fderiv ℝ (fun x => x.ofLp x_1 * g (x_1 + 1) x - x.ofLp (x_1 + 1) * g x_1 x) x) (ee (x_1 + 1)) - x.ofLp (x_1 + 1) * (fderiv ℝ (fun x => x.ofLp x_1 * g (x_1 + 1) x - x.ofLp (x_1 + 1) * g x_1 x) x) (ee x_1)) = …
  simp (disch:=fun_prop) only [fderiv_fun_sub, fderiv_fun_mul]
  simp [Fin.sum_univ_three] at d ⊢
  --> d : (fderiv ℝ (g 0) x) (ee 0) + (fderiv ℝ (g 1) x) (ee 1) + (fderiv ℝ (g 2) x) (ee 2) = 0  ⊢ (long)
  linear_combination f x*((l+1)*a+x 0*b 0+x 1*b 1+x 2*b 2-(x 0^2+x 1^2+x 2^2)*d)
lemma eig_ne {l j : ℕ} {a : ℝ} (h : l ≠ j) (e : l*(l+1)*a = j*(j+1)*a) : a=0 := by
  by_contra n
  --> n : ¬a = 0  ⊢ False
  have : (l:ℝ)=j := mul_right_cancel₀ (b:=(l+j+1)*a) (by positivity) (by linarith)
  exact h (mod_cast this)
lemma sp_ro (O : Iso) {f g} (a : Continuous f) (b : Continuous g) : sp (f ∘ O) (g ∘ O) = sp f g := si_ro O (a.mul b)
lemma EE_ro (O : Iso) {f g} (a : ContDiff ℝ 1 f) (b : ContDiff ℝ 1 g) : EE (f ∘ O) (g ∘ O) = EE f g := by
  rw [EE, EE, ← si_ro O (continuous_finset_sum _ fun k _ => (LL_c k a).fun_mul (LL_c k b))]
  --> ⊢ (si fun x => ∑ k, LL k (f ∘ ⇑O) x * LL k (g ∘ ⇑O) x) = si fun x => ∑ i, LL i f (O x) * LL i g (O x)
  refine si_congr fun x _ => ?_
  --> x : Space;  x✝ : ‖x‖ = 1  ⊢ ∑ k, LL k (f ∘ ⇑O) x * LL k (g ∘ ⇑O) x = ∑ i, LL i f (O x) * LL i g (O x)
  have d (f : Space → ℝ) (v) : fderiv ℝ (f ∘ O) x v = fderiv ℝ f (O x) (O v) := congrArg (· v) (O.toContinuousLinearEquiv.comp_right_fderiv (f:=f) (x:=x))
  simp only [lagr,d,O.norm_map]; congr 2
  --> ⊢ ∑ x_1, (fderiv ℝ f (O x)) (O (ee x_1)) * (fderiv ℝ g (O x)) (O (ee x_1)) = ∑ k, (fderiv ℝ f (O x)) (ee k) * (fderiv ℝ g (O x)) (ee k)
  obtain ⟨u,hu⟩ := (InnerProductSpace.toDual ℝ Space).surjective (fderiv ℝ f (O x))
  --> u : Space;  hu : (InnerProductSpace.toDual ℝ Space) u = fderiv ℝ f (O x)
  obtain ⟨v,hv⟩ := (InnerProductSpace.toDual ℝ Space).surjective (fderiv ℝ g (O x))
  --> v : Space;  hv : (InnerProductSpace.toDual ℝ Space) v = fderiv ℝ g (O x)
  have := (((EuclideanSpace.basisFun (Fin 3) ℝ).map O).sum_inner_mul_inner u v).trans ((EuclideanSpace.basisFun (Fin 3) ℝ).sum_inner_mul_inner u v).symm
  --> this : ∑ i, ⟪u, ((EuclideanSpace.basisFun (Fin 3) ℝ).map O) i⟫ * ⟪((EuclideanSpace.basisFun (Fin 3) ℝ).map O) i, v⟫ = ∑ i, ⟪u, (EuclideanSpace.basisFun (Fin 3) ℝ) i⟫ * ⟪(EuclideanSpace.basisFun (Fin 3) ℝ) i, v⟫
  simpa [← hu,← hv,ee,real_inner_comm v] using this
lemma W_o (O : Iso) (c d m n) {l j} (h : l ≠ j) : sp (W c (l+1) m ∘ O) (W d (j+1) n) = 0 := by
  apply eig_ne h
  --> ⊢ ↑l * (↑l + 1) * … = ↑j * (↑j + 1) * sp (W c (l + 1) m ∘ ⇑O) (W d (j + 1) n)
  rw [← green d j n ((W_cd ..).comp O.contDiff)]
  --> ⊢ ↑l * (↑l + 1) * sp (W c (l + 1) m ∘ ⇑O) (W d (j + 1) n) = EE (W c (l + 1) m ∘ ⇑O) (W d (j + 1) n)
  have k := (W_cd d (j+1) n).comp O.symm.contDiff
  --> k : ContDiff ℝ 1 (W d (j + 1) n ∘ ⇑(LinearIsometryEquiv.symm O))
  rw [show W d (j+1) n = (W d (j+1) n ∘ O.symm) ∘ O by ext; simp, EE_ro O (W_cd ..) k, sp_ro O (W_c ..) k.continuous, EE_c, green _ _ _ k, sp_c]
def nu : ℕ → ℕ → ℝ
  | 0, m => if m=0 then 1 else 0
  | l+1, m => (nu l m+(nu l (if m=0 then 1 else m-1)+nu l (m+1))/2)/((l+1)*(2*l+3))
lemma nu_0 (l m) : 0 ≤ nu l m := by
  induction l generalizing m with
  --> ⊢ 0 ≤ nu 0 m
  | zero => rw [nu]; /-> ⊢ 0 ≤ if m = 0 then 1 else 0 -/ positivity
  --> ih : ∀ (m : ℕ), 0 ≤ nu l m  ⊢ 0 ≤ nu (l + 1) m
  | succ l ih => rw [nu]; have := ih m; have := ih (m+1); have := ih (if m=0 then 1 else m-1); /-> this✝¹ : 0 ≤ nu l m;  this✝ : 0 ≤ nu l (m + 1);  this : 0 ≤ nu l (if m = 0 then 1 else m - 1)  ⊢ 0 ≤ (nu l m + (nu l (if m = 0 then 1 else m - 1) + nu l (m + 1)) / 2) / ((↑l + 1) * (2 * ↑l + 3)) -/ positivity
lemma nu_p (l m) (h : m≤l) : 0 < nu l m := by
  induction l generalizing m with
  --> h : m ≤ 0  ⊢ 0 < nu 0 m
  | zero => simp_all [nu]
  | succ l ih =>
    --> ih : ∀ m ≤ l, 0 < nu l m;  h : m ≤ l + 1  ⊢ 0 < nu (l + 1) m
    rw [nu]; have := nu_0 l m; have := nu_0 l (m+1); have := nu_0 l 1
    --> this✝¹ : 0 ≤ nu l m;  this✝ : 0 ≤ nu l (m + 1);  this : 0 ≤ nu l 1
    --> ⊢ 0 < (nu l m + (nu l (if m = 0 then 1 else m - 1) + nu l (m + 1)) / 2) / ((↑l + 1) * (2 * ↑l + 3))
    split_ifs
    --> h✝ : m = 0  ⊢ 0 < (nu l m + (nu l 1 + nu l (m + 1)) / 2) / ((↑l + 1) * (2 * ↑l + 3))
    · have := ih m (by omega); /-> this : 0 < nu l m -/ positivity
    --> h✝ : ¬m = 0  ⊢ 0 < (nu l m + (nu l (m - 1) + nu l (m + 1)) / 2) / ((↑l + 1) * (2 * ↑l + 3))
    · have := ih (m-1) (by omega); /-> this : 0 < nu l (m - 1) -/ positivity
def ar := si fun _ => 1
lemma ar_p : 0<ar := by
  have : NeZero sm := ⟨Measure.toSphere_ne_zero _⟩
  simp [ar,si]
def HH (c : ℂ) (l : ℕ) (m n : ℤ) (x : Space) := (c*Q x (l+1) m*(starRingEnd ℂ) (Q x (l+1) n)).re
@[fun_prop] lemma HH_c (c l m n) : Continuous (HH c l m n) := by unfold HH; /-> ⊢ Continuous fun x => (c * Q x (l + 1) m * (starRingEnd ℂ) (Q x (l + 1) n)).re -/ fun_prop
lemma HH_i (c l m n) : si (fun x => HH c l m n x) = if m = n then c.re*ar*nu l m.natAbs else 0 := by
  induction l generalizing m n with
  --> ⊢ (si fun x => HH c 0 m n x) = if m = n then c.re * ar * nu 0 m.natAbs else 0
  | zero => by_cases a : m=0 <;> by_cases b : n=0 <;> simp [HH,Q,nu,ar,si,a,b,mul_comm,eq_comm]
  | succ l ih =>
    --> ih : ∀ (m n : ℤ), (si fun x => HH c l m n x) = if m = n then c.re * ar * nu l m.natAbs else 0
    --> ⊢ (si fun x => HH c (l + 1) m n x) = if m = n then c.re * ar * nu (l + 1) m.natAbs else 0
    have k (c d) : si (fun x => ∑ k, LL k (W c (l+2) m) x*LL k (W d (l+2) n) x) = _ := green d (l+1) n (W_cd c (l+2) m)
    --> k : ∀ (c d : ℂ), (si fun x => ∑ k, LL k (W c (l + 2) m) x * LL k (W d (l + 2) n) x) = ↑(l + 1) * (↑(l + 1) + 1) * sp (W c (l + 2) m) (W d (l + 1 + 1) n)
    have cc := fun c m k => LL_c k (W_cd c (l+2) m)
    --> cc : ∀ (c : ℂ) (m : ℤ) (k : Fin 3), Continuous (LL k (W c (l + 2) m))
    have e := congrArg₂ (·+·) (k c 1) (k (c*Complex.I) Complex.I)
    --> e : ((si fun x => ∑ k, LL k (W c (l + 2) m) x * LL k (W 1 (l + 2) n) x) + si fun x => ∑ k, LL k (W (c * Complex.I) (l + 2) m) x * LL k (W Complex.I (l + 2) n) x) = ↑(l + 1) * (↑(l + 1) + 1) * sp (W c (l + 2) m) (W 1 (l + 1 + 1) n) + ↑(l + 1) * (↑(l + 1) + 1) * sp (W (c * Complex.I) (l + 2) m) (W Complex.I (l + 1 + 1) n)
    simp only [sp,← mul_add] at e
    --> e : … = ↑(l + 1) * (↑(l + 1) + 1) * ((si fun x => W c (l + 2) m x * W 1 (l + 1 + 1) n x) + si fun x => W (c * Complex.I) (l + 2) m x * W Complex.I (l + 1 + 1) n x)
    rw [← si_add, ← si_add, si_congr (g:=fun x => HH c l m n x+1/2*HH c l (m-1) (n-1) x+1/2*HH c l (m+1) (n+1) x-(l+1)^2*HH c (l+1) m n x), eq_comm, si_congr (g:=fun x => HH c (l+1) m n x), si_sub,si_add,si_add] at e
    --> e : (↑(l + 1) * (↑(l + 1) + 1) * si fun x => HH c (l + 1) m n x) = ((si (HH c l m n) + si fun x => 1 / 2 * HH c l (m - 1) (n - 1) x) + si fun x => 1 / 2 * HH c l (m + 1) (n + 1) x) - si fun x => (↑l + 1) ^ 2 * HH c (l + 1) m n x
    · simp only [si_mul,ih,sub_left_inj,add_left_inj] at e; push_cast at e
      --> e : ((↑l + 1) * (↑l + 1 + 1) * si fun x => HH c (l + 1) m n x) = (((if m = n then c.re * ar * nu l m.natAbs else 0) + 1 / 2 * if m = n then c.re * ar * nu l (m - 1).natAbs else 0) + 1 / 2 * if m = n then c.re * ar * nu l (m + 1).natAbs else 0) - (↑l + 1) ^ 2 * si (HH c (l + 1) m n)
      have : nu l (if m.natAbs=0 then 1 else m.natAbs-1)+nu l (m.natAbs+1) = nu l (m-1).natAbs+nu l (m+1).natAbs := by
        by_cases h : 0 ≤ m
        --> h : 0 ≤ m
        · congr 2 <;> grind
        --> h : ¬0 ≤ m
        · rw [add_comm]; /-> ⊢ nu l (m.natAbs + 1) + … = … -/ congr 2 <;> grind
      rw [nu,this]
      --> ⊢ (si fun x => HH c (l + 1) m n x) = if m = n then c.re * ar * ((nu l m.natAbs + (nu l (m - 1).natAbs + nu l (m + 1).natAbs) / 2) / ((↑l + 1) * (2 * ↑l + 3))) else 0
      apply mul_left_cancel₀ (a:=((l+1)*(2*l+3):ℝ)) (by positivity)
      --> ⊢ ((↑l + 1) * (2 * ↑l + 3) * si fun x => HH c (l + 1) m n x) = (↑l + 1) * (2 * ↑l + 3) * …
      split_ifs at e ⊢
      --> h✝ : m = n
      --> e : … = c.re * ar * nu l m.natAbs + 1 / 2 * (c.re * ar * nu l (m - 1).natAbs) + 1 / 2 * (c.re * ar * nu l (m + 1).natAbs) - …
      --> ⊢ … = (↑l + 1) * (2 * ↑l + 3) * (c.re * ar * …)
      · field_simp; /-> ⊢ ((↑l + 1) * 2 * (↑l * 2 + 3) * si fun x => HH c (l + 1) m n x) = c.re * ar * (2 * nu l m.natAbs + …) -/ linarith
      --> h✝ : ¬m = n;  e : … = 0 + 1 / 2 * 0 + 1 / 2 * 0 - …
      --> ⊢ ((↑l + 1) * (2 * ↑l + 3) * si fun x => HH c (l + 1) m n x) = (↑l + 1) * (2 * ↑l + 3) * 0
      · linarith
    --> e : (↑(l + 1) * (↑(l + 1) + 1) * si fun x => … + …) = si fun x => HH c l m n x + 1 / 2 * HH c l (m - 1) (n - 1) x + 1 / 2 * HH c l (m + 1) (n + 1) x - (↑l + 1) ^ 2 * HH c (l + 1) m n x
    --> ⊢ ∀ (x : Space), ‖x‖ = 1 → W c (l + 2) m x * W 1 (l + 1 + 1) n x + W (c * Complex.I) (l + 2) m x * W Complex.I (l + 1 + 1) n x = HH c (l + 1) m n x
    · intro x _; simp [W,HH]; /-> x : Space;  a✝ : ‖x‖ = 1  ⊢ -((-(c.im * (Q x (l + 2) m).re) - c.re * (Q x (l + 2) m).im) * (Q x (l + 1 + 1) n).im) = (c.re * (Q x (l + 1 + 1) m).im + c.im * (Q x (l + 1 + 1) m).re) * (Q x (l + 1 + 1) n).im -/ ring
    --> e : (si fun x => … + …) = ↑(l + 1) * (↑(l + 1) + 1) * si fun x => … + …
    --> ⊢ ∀ (x : Space), ‖x‖ = 1 → ∑ k, LL k (W c (l + 2) m) x * LL k (W 1 (l + 2) n) x + ∑ k, LL k (W (c * Complex.I) (l + 2) m) x * LL k (W Complex.I (l + 2) n) x = HH c l m n x + 1 / 2 * HH c l (m - 1) (n - 1) x + 1 / 2 * HH c l (m + 1) (n + 1) x - (↑l + 1) ^ 2 * HH c (l + 1) m n x
    · intro x h; simp only [lagr,W_e,h]; simp [W_d,Fin.sum_univ_three,st,cu,cv,W,HH]; /-> x : Space;  h : ‖x‖ = 1  ⊢ (long) -/ ring
def nr (l : ℕ) (m : ℤ) := √ar*√(nu l m.natAbs)
lemma nr_p {l m} (h : m.natAbs ≤ l) : 0<nr l m := by have := ar_p; have := nu_p _ _ h; unfold nr; /-> this✝ : 0 < ar;  this : 0 < nu l m.natAbs  ⊢ 0 < √ar * √(nu l m.natAbs) -/ positivity
def Y (l m) := W (((nr l m)⁻¹:ℝ)*(1-Complex.I)) (l+1) m
lemma Y_W (l m x) : Y l m x = (nr l m)⁻¹*W (1-Complex.I) (l+1) m x := by simp only [Y,W,mul_assoc,Complex.re_ofReal_mul]
lemma Y_0 {l m} (h : ¬ m.natAbs ≤ l) (x) : Y l m x = 0 := by simp [Y,W,Q_0 x l m (by omega)]
lemma W_Y (l m x) : W (1-Complex.I) (l+1) m x = nr l m*Y l m x := by
  by_cases h : m.natAbs ≤ l
  --> h : m.natAbs ≤ l
  · simp [Y_W,(nr_p h).ne']
  --> h : ¬m.natAbs ≤ l
  · simp [Y_0 h,W,Q_0 x l m (by omega)]
@[fun_prop] lemma Y_cd (l m) : ContDiff ℝ 1 (Y l m) := W_cd ..
@[fun_prop] lemma Y_c (l m) : Continuous (Y l m) := W_c ..
@[fun_prop] lemma Y_t (l m) : Function.HasTemperateGrowth (Y l m) := W_t ..
lemma Y_h (l m x) (r : ℝ) : Y l m (r • x) = r^l*Y l m x := by
  simp only [Y,W,Q_h]; /-> ⊢ (↑(nr l m)⁻¹ * (1 - Complex.I) * (↑r ^ l * Q x (l + 1) m)).re = r ^ l * (↑(nr l m)⁻¹ * (1 - Complex.I) * Q x (l + 1) m).re -/ rw [mul_left_comm, ← Complex.ofReal_pow, Complex.re_ofReal_mul]
lemma Y_o (l m j n) : sp (Y l m) (Y j n) = if l=j ∧ m=n ∧ m.natAbs ≤ l then 1 else 0 := by
  by_cases h : l=j
  swap; /-> h : ¬l = j -/ · rw [if_neg (by tauto)]; /-> ⊢ sp (Y l m) (Y j n) = 0 -/ exact W_o (.refl _ _) _ _ _ _ h
  --> h : l = j
  subst h
  --> ⊢ sp (Y l m) (Y l n) = if l = l ∧ m = n ∧ m.natAbs ≤ l then 1 else 0
  by_cases h : m.natAbs ≤ l
  swap; /-> h : ¬m.natAbs ≤ l -/ · simp [h,sp,Y_0 h,si]
  --> h : m.natAbs ≤ l
  rw [sp,si_congr (g:=fun x => (nr l m*nr l n)⁻¹*(HH 1 l m n x+(-1)^n*HH (-Complex.I) l m (-n) x)),si_mul,si_add,si_mul,HH_i,HH_i]
  --> ⊢ (nr l m * nr l n)⁻¹ * ((if m = n then Complex.re 1 * ar * nu l m.natAbs else 0) + (-1) ^ n * if m = -n then (-Complex.I).re * ar * nu l m.natAbs else 0) = …
  · by_cases e : m=n
    --> e : m = n
    · subst e
      --> ⊢ (nr l m * nr l m)⁻¹ * ((if m = m then Complex.re 1 * ar * nu l m.natAbs else 0) + (-1) ^ m * if m = -m then … else 0) = if l = l ∧ m = m ∧ m.natAbs ≤ l then 1 else 0
      have : nr l m*nr l m = ar*nu l m.natAbs := by simp [nr,← sq,mul_pow,ar_p.le,nu_0]
      have k := nr_p h
      --> k : 0 < nr l m
      simp [h,← this]; /-> ⊢ (nr l m)⁻¹ * (nr l m)⁻¹ * (nr l m * nr l m) = 1 -/ field_simp
    --> e : ¬m = n
    · simp [e]
  --> ⊢ ∀ (x : Space), ‖x‖ = 1 → Y l m x * Y l n x = (nr l m * nr l n)⁻¹ * (HH 1 l m n x + (-1) ^ n * HH (-Complex.I) l m (-n) x)
  · intro x _
    --> x : Space;  a✝ : ‖x‖ = 1
    have := congrArg (starRingEnd ℂ) (Q_j x l n)
    --> this : (starRingEnd ℂ) ((starRingEnd ℂ) (Q x (l + 1) n)) = (starRingEnd ℂ) (↑((-1) ^ n) * Q x (l + 1) (-n))
    rw [Complex.conj_conj,map_mul,Complex.conj_ofReal] at this
    --> this : Q x (l + 1) n = ↑((-1) ^ n) * (starRingEnd ℂ) (Q x (l + 1) (-n))
    generalize (-1:ℝ)^n = s at *
    --> s : ℝ;  this : Q x (l + 1) n = ↑s * (starRingEnd ℂ) (Q x (l + 1) (-n))
    --> ⊢ Y l m x * Y l n x = (nr l m * nr l n)⁻¹ * (HH 1 l m n x + s * HH (-Complex.I) l m (-n) x)
    simp only [Y_W,W,HH,this]; simp; /-> ⊢ (nr l m)⁻¹ * ((Q x (l + 1) m).re + (Q x (l + 1) m).im) * ((nr l n)⁻¹ * (s * (Q x (l + 1) (-n)).re - s * (Q x (l + 1) (-n)).im)) = (nr l n)⁻¹ * (nr l m)⁻¹ * ((Q x (l + 1) m).re * (s * (Q x (l + 1) (-n)).re) - (Q x (l + 1) m).im * (s * (Q x (l + 1) (-n)).im) + s * (-((Q x (l + 1) m).re * (Q x (l + 1) (-n)).im) + (Q x (l + 1) m).im * (Q x (l + 1) (-n)).re)) -/ ring
lemma W_tr (c l m x) (t : ℝ) : W c (l+1) m (x+t • ee 2) = ∑ k ∈ range (l+1), t^k/k.factorial*W c (l-k+1) m x := by
  induction l generalizing t with
  --> ⊢ W c (0 + 1) m (x + t • ee 2) = ∑ k ∈ range (0 + 1), t ^ k / ↑k.factorial * W c (0 - k + 1) m x
  | zero => simp [W,Q]
  | succ l ih =>
    --> ih : ∀ (t : ℝ), W c (l + 1) m (x + t • ee 2) = ∑ k ∈ range (l + 1), t ^ k / ↑k.factorial * W c (l - k + 1) m x
    --> ⊢ W c (l + 1 + 1) m (x + t • ee 2) = ∑ k ∈ range (l + 1 + 1), t ^ k / ↑k.factorial * W c (l + 1 - k + 1) m x
    rw [sum_range_succ']
    --> ⊢ W c (l + 1 + 1) m (x + t • ee 2) = ∑ k ∈ range (l + 1), t ^ (k + 1) / ↑(k + 1).factorial * W c (l + 1 - (k + 1) + 1) m x + t ^ 0 / ↑(Nat.factorial 0) * W c (l + 1 - 0 + 1) m x
    have := intervalIntegral.integral_eq_sub_of_hasDerivAt (a:=0) (b:=t) (fun t _ => (W_l c (l+2) m x (ee 2) t).congr_deriv (Eq.trans (by simp [st,cu,cv,W]) (ih t))) (Continuous.intervalIntegrable (by fun_prop) _ _)
    --> this : ∫ (y : ℝ) in 0..t, ∑ k ∈ range (l + 1), y ^ k / ↑k.factorial * W c (l - k + 1) m x = W c (l + 2) m (x + t • ee 2) - W c (l + 2) m (x + 0 • ee 2)
    rw [intervalIntegral.integral_finset_sum fun _ _ => Continuous.intervalIntegrable (by fun_prop) _ _] at this
    --> this : ∑ i ∈ range (l + 1), ∫ (x_1 : ℝ) in 0..t, x_1 ^ i / ↑i.factorial * W c (l - i + 1) m x = …
    simp [div_div] at this; /-> this : ∑ x_1 ∈ range (l + 1), t ^ (x_1 + 1) / ((↑x_1 + 1) * ↑x_1.factorial) * W c (l - x_1 + 1) m x = W c (l + 2) m (x + t • ee 2) - W c (l + 2) m x -/ simp [Nat.factorial_succ,this]
def tc (m j l : ℕ) : ℝ := √(nu j m)/√(nu l m)/(l-j).factorial
lemma Y_tr (l m x) (t : ℝ) : Y l m (x+t • ee 2) = ∑ j ∈ range (l+1), t^(l-j)*tc m.natAbs j l*Y j m x := by
  rw [Y_W,W_tr,← sum_flip,mul_sum]
  --> ⊢ ∑ i ∈ range (l + 1), (nr l m)⁻¹ * (t ^ (l - i) / ↑(l - i).factorial * W (1 - Complex.I) (l - (l - i) + 1) m x) = …
  refine sum_congr rfl fun j h => ?_
  --> j : ℕ;  h : j ∈ range (l + 1)
  --> ⊢ (nr l m)⁻¹ * (t ^ (l - j) / ↑(l - j).factorial * W (1 - Complex.I) (l - (l - j) + 1) m x) = …
  rw [Nat.sub_sub_self (by simpa using h),W_Y,tc,nr,nr]; have := ar_p; /-> this : 0 < ar  ⊢ (√ar * √(nu l m.natAbs))⁻¹ * (t ^ (l - j) / ↑(l - j).factorial * (√ar * √(nu j m.natAbs) * Y j m x)) = t ^ (l - j) * (√(nu j m.natAbs) / √(nu l m.natAbs) / ↑(l - j).factorial) * Y j m x -/ field_simp
abbrev Ix := ℕ × ℤ
def YC (p : Ix) : C(Sp,ℝ) := ⟨fun x => Y p.1 p.2 x, by fun_prop⟩
lemma Y_dense : Dense (Submodule.span ℝ (Set.range YC) : Set C(Sp,ℝ)) := by
  set S := Submodule.span ℝ (Set.range YC)
  --> ⊢ Dense ↑S
  let w (c n m) : C(Sp,ℝ) := ⟨fun x => W c n m x, by fun_prop⟩
  let X (k) : C(Sp,ℝ) := ⟨fun x => x.1 k, by fun_prop⟩
  have cg {f g} (h : f ∈ S) (e : ∀ x, g x = f x) : g ∈ S := by rwa [ContinuousMap.ext e]
  have a (l m) : w (1-Complex.I) (l+1) m ∈ S := cg (S.smul_mem (nr l m) (Submodule.subset_span ⟨(l,m),rfl⟩)) fun x => W_Y ..
  have b (c n m) : w c n m ∈ S := by
    cases n with
    --> ⊢ w c 0 m ∈ S
    | zero => exact cg S.zero_mem fun x => by simp [w,W,Q]
    | succ l =>
      --> l : ℕ  ⊢ w c (l + 1) m ∈ S
      refine cg (S.add_mem (S.smul_mem ((c.re-c.im)/2) (a l m)) (S.smul_mem ((c.re+c.im)/2*(-1)^m) (a l (-m)))) fun x => ?_
      --> x : ↑Sp
      --> ⊢ (w c (l + 1) m) x = (((c.re - c.im) / 2) • w (1 - Complex.I) (l + 1) m + ((c.re + c.im) / 2 * (-1) ^ m) • w (1 - Complex.I) (l + 1) (-m)) x
      have := congrArg (starRingEnd ℂ) (Q_j x l m)
      --> this : (starRingEnd ℂ) ((starRingEnd ℂ) (Q (↑x) (l + 1) m)) = (starRingEnd ℂ) (↑((-1) ^ m) * Q (↑x) (l + 1) (-m))
      rw [Complex.conj_conj,map_mul,Complex.conj_ofReal] at this
      --> this : Q (↑x) (l + 1) m = ↑((-1) ^ m) * (starRingEnd ℂ) (Q (↑x) (l + 1) (-m))
      generalize (-1:ℝ)^m = s at *
      --> s : ℝ;  this : Q (↑x) (l + 1) m = ↑s * (starRingEnd ℂ) (Q (↑x) (l + 1) (-m))
      --> ⊢ (w c (l + 1) m) x = (… + ((c.re + c.im) / 2 * s) • w (1 - Complex.I) (l + 1) (-m)) x
      simp [w,W,this]; /-> ⊢ c.re * (s * (Q (↑x) (l + 1) (-m)).re) + c.im * (s * (Q (↑x) (l + 1) (-m)).im) = (c.re - c.im) / 2 * (s * (Q (↑x) (l + 1) (-m)).re + -(s * (Q (↑x) (l + 1) (-m)).im)) + (c.re + c.im) / 2 * s * ((Q (↑x) (l + 1) (-m)).re + (Q (↑x) (l + 1) (-m)).im) -/ ring
  have z (c l m) : X 2*w c (l+1) m ∈ S := by
    refine cg (S.add_mem (b (c/(2*l+1)) l m) (b (c/(2*l+1)*((l+1-m)*(l+1+m))) (l+2) m)) fun x => ?_
    --> x : ↑Sp
    --> ⊢ (X 2 * w c (l + 1) m) x = (w (c / (2 * ↑l + 1)) l m + w (c / (2 * ↑l + 1) * ((↑l + 1 - ↑m) * (↑l + 1 + ↑m))) (l + 2) m) x
    change x.1 2*Complex.re _ = Complex.re _+Complex.re _
    --> ⊢ (↑x).ofLp 2 * (c * Q (↑x) (l + 1) m).re = (c / (2 * ↑l + 1) * Q (↑x) l m).re + (c / (2 * ↑l + 1) * ((↑l + 1 - ↑m) * (↑l + 1 + ↑m)) * Q (↑x) (l + 2) m).re
    rw [← Complex.re_ofReal_mul,← Complex.add_re]; congr 1
    --> ⊢ ↑((↑x).ofLp 2) * (c * Q (↑x) (l + 1) m) = c / (2 * ↑l + 1) * Q (↑x) l m + … * Q (↑x) (l + 2) m
    have : (2*l+1:ℂ) ≠ 0 := by norm_cast
    field_simp; /-> ⊢ ↑((↑x).ofLp 2) * c * Q (↑x) (l + 1) m * (2 * ↑l + 1) = c * (Q (↑x) l m + (↑l + 1 - ↑m) * (↑l + 1 + ↑m) * Q (↑x) (l + 2) m) -/ linear_combination c*Q_z x (by simp) l m
  have u (c : ℂ) (d : ℂ) (l m) (f : C(Sp,ℝ)) (h : ∀ x : Sp, f x = ((c*cu x+d*cv x)*Q x (l+1) m).re) : f ∈ S := by
    refine cg (S.add_mem (S.sub_mem (b (c*(l+2+m)) (l+2) (m+1)) (z c l (m+1))) (S.sub_mem (b (d*(l+2-m)) (l+2) (m-1)) (z d l (m-1)))) fun x => ?_
    --> x : ↑Sp
    --> ⊢ f x = (w (c * (↑l + 2 + ↑m)) (l + 2) (m + 1) - X 2 * w c (l + 1) (m + 1) + (w (d * (↑l + 2 - ↑m)) (l + 2) (m - 1) - X 2 * w d (l + 1) (m - 1))) x
    change _ = Complex.re _-x.1 2*Complex.re _+(Complex.re _-x.1 2*Complex.re _)
    --> ⊢ f x = (c * (↑l + 2 + ↑m) * Q (↑x) (l + 2) (m + 1)).re - (↑x).ofLp 2 * (c * Q (↑x) (l + 1) (m + 1)).re + ((d * (↑l + 2 - ↑m) * Q (↑x) (l + 2) (m - 1)).re - (↑x).ofLp 2 * (d * Q (↑x) (l + 1) (m - 1)).re)
    simp only [h,← Complex.re_ofReal_mul,← Complex.add_re,← Complex.sub_re]; congr 1
    --> ⊢ (c * cu ↑x + d * cv ↑x) * Q (↑x) (l + 1) m = c * (↑l + 2 + ↑m) * Q (↑x) (l + 2) (m + 1) - ↑((↑x).ofLp 2) * (c * Q (↑x) (l + 1) (m + 1)) + (d * (↑l + 2 - ↑m) * Q (↑x) (l + 2) (m - 1) - ↑((↑x).ofLp 2) * (d * Q (↑x) (l + 1) (m - 1)))
    linear_combination (norm := (simp only [add_sub_cancel_right,sub_add_cancel]; push_cast; ring)) -c*Q_u x (l+1) (m+1)-d*Q_v x (l+1) (m-1)
  have xs (k c l m) : X k*w c (l+1) m ∈ S := by
    fin_cases k
    --> ⊢ X ((fun i => i) ⟨0, ⋯⟩) * w c (l + 1) m ∈ S
    · exact u (c/2) (-c/2) l m _ fun x => by simp [X,w,W,cu,cv]; /-> x : ↑Sp  ⊢ (↑x).ofLp 0 * (c.re * (Q (↑x) (l + 1) m).re - c.im * (Q (↑x) (l + 1) m).im) = (c.re / 2 * (↑x).ofLp 0 - c.im / 2 * (↑x).ofLp 1 + (-(-c.re / 2 * (↑x).ofLp 0) - -c.im / 2 * (↑x).ofLp 1)) * (Q (↑x) (l + 1) m).re - (c.re / 2 * (↑x).ofLp 1 + c.im / 2 * (↑x).ofLp 0 + (-c.re / 2 * (↑x).ofLp 1 + -(-c.im / 2 * (↑x).ofLp 0))) * (Q (↑x) (l + 1) m).im -/ ring
    --> ⊢ X ((fun i => i) ⟨1, ⋯⟩) * w c (l + 1) m ∈ S
    · exact u (-c*Complex.I/2) (-c*Complex.I/2) l m _ fun x => by simp [X,w,W,cu,cv]; /-> x : ↑Sp  ⊢ (↑x).ofLp 1 * (c.re * (Q (↑x) (l + 1) m).re - c.im * (Q (↑x) (l + 1) m).im) = (c.im / 2 * (↑x).ofLp 0 - -c.re / 2 * (↑x).ofLp 1 + (-(c.im / 2 * (↑x).ofLp 0) - -c.re / 2 * (↑x).ofLp 1)) * (Q (↑x) (l + 1) m).re - (c.im / 2 * (↑x).ofLp 1 + -c.re / 2 * (↑x).ofLp 0 + (c.im / 2 * (↑x).ofLp 1 + -(-c.re / 2 * (↑x).ofLp 0))) * (Q (↑x) (l + 1) m).im -/ ring
    --> ⊢ X ((fun i => i) ⟨2, ⋯⟩) * w c (l + 1) m ∈ S
    · exact z c l m
  have le (f) (h : f ∈ Algebra.adjoin ℝ (Set.range X)) : ∀ g ∈ S, f*g ∈ S := by
    induction h using Algebra.adjoin_induction with
    | mem f h =>
      --> h : f ∈ Set.range X
      obtain ⟨k,rfl⟩ := h
      --> k : Fin 3  ⊢ ∀ g ∈ S, X k * g ∈ S
      exact (Submodule.span_le (p:=S.comap (LinearMap.mulLeft ℝ (X k)))).2 (by rintro _ ⟨p,rfl⟩; /-> p : Ix  ⊢ YC p ∈ ↑(Submodule.comap (LinearMap.mulLeft ℝ (X k)) S) -/ exact xs k _ p.1 p.2)
    --> r : ℝ  ⊢ ∀ g ∈ S, (algebraMap ℝ C(↑Sp, ℝ)) r * g ∈ S
    | algebraMap r => intro g h; /-> g : C(↑Sp, ℝ);  h : g ∈ S -/ exact S.smul_mem r h
    --> f' : C(↑Sp, ℝ);  hy✝ : f' ∈ Algebra.adjoin ℝ (Set.range X);  a : ∀ g ∈ S, f * g ∈ S
    --> b : ∀ g ∈ S, f' * g ∈ S  ⊢ ∀ g ∈ S, (f + f') * g ∈ S
    | add f f' _ _ a b => intro g h; rw [add_mul]; /-> g : C(↑Sp, ℝ);  h : g ∈ S  ⊢ f * g + f' * g ∈ S -/ exact S.add_mem (a g h) (b g h)
    --> f' : C(↑Sp, ℝ);  hy✝ : f' ∈ Algebra.adjoin ℝ (Set.range X);  a : ∀ g ∈ S, f * g ∈ S
    --> b : ∀ g ∈ S, f' * g ∈ S  ⊢ ∀ g ∈ S, f * f' * g ∈ S
    | mul f f' _ _ a b => intro g h; rw [mul_assoc]; /-> g : C(↑Sp, ℝ);  h : g ∈ S  ⊢ f * (f' * g) ∈ S -/ exact a _ (b g h)
  intro f
  --> f : C(↑Sp, ℝ)  ⊢ f ∈ closure ↑S
  refine closure_mono (fun g h => ?_) (ContinuousMap.continuousMap_mem_subalgebra_closure_of_separatesPoints (Algebra.adjoin ℝ (Set.range X)) (fun x y h => ?_) f)
  --> g : C(↑Sp, ℝ);  h : g ∈ ↑(Algebra.adjoin ℝ (Set.range X)).toSubsemiring  ⊢ g ∈ ↑S
  · exact cg (le g h _ (b 1 1 0)) fun x => by simp [w,W,Q]
  --> x y : ↑Sp;  h : x ≠ y  ⊢ ∃ f ∈ (fun f => ⇑f) '' ↑(Algebra.adjoin ℝ (Set.range X)), f x ≠ f y
  · obtain ⟨k,hk⟩ : ∃ k, x.1 k ≠ y.1 k := by contrapose! h; ext k; /-> h : ∀ (k : Fin 3), (↑x).ofLp k = (↑y).ofLp k;  k : Fin 3  ⊢ (↑x).ofLp k = (↑y).ofLp k -/ exact h k
    exact ⟨X k,⟨X k,Algebra.subset_adjoin ⟨k,rfl⟩,rfl⟩,hk⟩
lemma sp_sum {ι} (s : Finset ι) (c : ι → ℝ) {f} {y : ι → Space → ℝ} (a : Continuous f) (b : ∀ i, Continuous (y i)) : sp f (fun x => ∑ i ∈ s, c i*y i x) = ∑ i ∈ s, c i*sp f (y i) := by
  simp only [sp,mul_sum,← si_mul,mul_left_comm (f _)]; /-> ⊢ (si fun x => ∑ x_1 ∈ s, c x_1 * (f x * y x_1 x)) = ∑ i ∈ s, si fun x => c i * (f x * y i x) -/ exact si_sum _ (by fun_prop)
lemma si_sq {ι} (s : Finset ι) (c : ι → ℝ) {f} {y : ι → Space → ℝ} (a : Continuous f) (b : ∀ i, Continuous (y i)) :
    si (fun x => (f x-∑ i ∈ s, c i*y i x)^2) = sp f f-2*∑ i ∈ s, c i*sp f (y i)+∑ i ∈ s, c i*∑ j ∈ s, c j*sp (y i) (y j) := by
  simp only [← sp_sum s c (b _) b]
  --> ⊢ … = … + ∑ x ∈ s, c x * sp (y x) fun x => ∑ i ∈ s, c i * y i x
  simp only [sp_c (y _)]
  --> ⊢ … = … + ∑ x ∈ s, c x * sp (fun x => ∑ i ∈ s, c i * y i x) (y x)
  rw [← sp_sum s c a b,← sp_sum s c (by fun_prop) b,sp,sp,sp,← si_mul,← si_sub,← si_add]
  --> ⊢ … = si fun x => f x * f x - 2 * (f x * ∑ i ∈ s, c i * y i x) + (∑ i ∈ s, c i * y i x) * ∑ i ∈ s, c i * y i x
  exact si_congr fun _ _ => by ring
lemma si_0 (f : Space → ℝ) : 0 ≤ si fun x => f x^2 := integral_nonneg fun _ => sq_nonneg _
def co (f : Space → ℝ) (p : Ix) := sp f (Y p.1 p.2)
lemma co_0 (f) {p : Ix} (h : ¬ p.2.natAbs ≤ p.1) : co f p = 0 := by simp [co,sp,Y_0 h,si]
lemma Y_s (s : Finset Ix) (c : Ix → ℝ) (p : Ix) : ∑ j ∈ s, c j*sp (Y p.1 p.2) (Y j.1 j.2) = if p ∈ s ∧ p.2.natAbs ≤ p.1 then c p else 0 := by
  simp only [Y_o,← and_assoc,← Prod.ext_iff]; /-> ⊢ (∑ x ∈ s, c x * if p = x ∧ p.2.natAbs ≤ p.1 then 1 else 0) = if p ∈ s ∧ p.2.natAbs ≤ p.1 then c p else 0 -/ simp [ite_and]
lemma Y_s' (s : Finset Ix) (f) {p} (h : p ∈ s) : ∑ j ∈ s, co f j*sp (Y p.1 p.2) (Y j.1 j.2) = co f p := by
  rw [Y_s]; split_ifs with k; rfl; /-> k : ¬(p ∈ s ∧ p.2.natAbs ≤ p.1)  ⊢ 0 = co f p -/ exact (co_0 f (by tauto)).symm
lemma bes_e (s : Finset Ix) {f} (a : Continuous f) : si (fun x => (f x-∑ i ∈ s, co f i*Y i.1 i.2 x)^2) = sp f f-∑ p ∈ s, co f p^2 := by
  rw [si_sq s _ a fun _ => Y_c ..]; simp +contextual only [Y_s']; simp only [co,sq]; /-> ⊢ sp f f - 2 * ∑ i ∈ s, sp f (Y i.1 i.2) * sp f (Y i.1 i.2) + ∑ i ∈ s, sp f (Y i.1 i.2) * sp f (Y i.1 i.2) = sp f f - ∑ p ∈ s, sp f (Y p.1 p.2) * sp f (Y p.1 p.2) -/ ring
lemma bes (s : Finset Ix) {f} (a : Continuous f) : ∑ p ∈ s, co f p^2 ≤ sp f f := sub_nonneg.1 (bes_e s a ▸ si_0 _)
lemma pars {f} (a : Continuous f) {C} (h : ∀ s : Finset Ix, ∑ p ∈ s, co f p^2 ≤ C) : sp f f ≤ C := by
  have c : Continuous fun g : C(Sp,ℝ) => ∫ x : Sp, (f x-g x)^2 ∂sm := by
    have : Continuous fun g : C(Sp,ℝ) => ContinuousMap.toLp 1 sm ℝ (((⟨fun x => f x, by fun_prop⟩ : C(Sp,ℝ))-g)^2) := by fun_prop
    exact (continuous_integral.comp this).congr fun g => integral_congr_ae (ContinuousMap.coeFn_toLp ..)
  have := (isClosed_le (continuous_const (y:=sp f f-C)) c).closure_subset_iff.2 ?_ (Y_dense ⟨fun x => f x, by fun_prop⟩)
  --> this : { toFun := fun x => f ↑x, continuous_toFun := ⋯ } ∈ {b | sp f f - C ≤ ∫ (x : ↑Sp), (f ↑x - b x) ^ 2 ∂sm}
  · simpa using this
  --> ⊢ ↑(Submodule.span ℝ (Set.range YC)) ⊆ {b | sp f f - C ≤ ∫ (x : ↑Sp), (f ↑x - b x) ^ 2 ∂sm}
  intro g hg
  --> g : C(↑Sp, ℝ);  hg : g ∈ ↑(Submodule.span ℝ (Set.range YC))
  --> ⊢ g ∈ {b | sp f f - C ≤ ∫ (x : ↑Sp), (f ↑x - b x) ^ 2 ∂sm}
  obtain ⟨c,rfl⟩ := Finsupp.mem_span_range_iff_exists_finsupp.1 hg
  --> c : Ix →₀ ℝ;  hg : (c.sum fun i a => a • YC i) ∈ ↑(Submodule.span ℝ (Set.range YC))
  --> ⊢ (c.sum fun i a => a • YC i) ∈ {b | sp f f - C ≤ ∫ (x : ↑Sp), (f ↑x - b x) ^ 2 ∂sm}
  refine le_trans ?_ (le_of_eq ((si_sq c.support c a fun p => Y_c p.1 p.2).symm.trans (by simp [si,Finsupp.sum,YC])))
  --> ⊢ sp f f - C ≤ sp f f - 2 * ∑ i ∈ c.support, c i * sp f (Y i.1 i.2) + ∑ i ∈ c.support, c i * ∑ j ∈ c.support, c j * sp (Y i.1 i.2) (Y j.1 j.2)
  have : ∑ p ∈ c.support, (2*(c p*sp f (Y p.1 p.2))-c p*∑ j ∈ c.support, c j*sp (Y p.1 p.2) (Y j.1 j.2)) ≤ C := (sum_le_sum fun p hp => by
    --> p : Ix;  hp : p ∈ c.support
    --> ⊢ 2 * (c p * sp f (Y p.1 p.2)) - c p * ∑ j ∈ c.support, c j * sp (Y p.1 p.2) (Y j.1 j.2) ≤ co f p ^ 2
    rw [Y_s,← co]; split_ifs with k
    --> k : p ∈ c.support ∧ p.2.natAbs ≤ p.1  ⊢ 2 * (c p * co f p) - c p * c p ≤ co f p ^ 2
    · nlinarith [sq_nonneg (c p-co f p)]
    --> k : ¬(p ∈ c.support ∧ p.2.natAbs ≤ p.1)  ⊢ 2 * (c p * co f p) - c p * 0 ≤ co f p ^ 2
    · simp [co_0 f (p:=p) (by tauto)]).trans (h _)
  rw [sum_sub_distrib,← mul_sum] at this; /-> this : 2 * ∑ i ∈ c.support, c i * sp f (Y i.1 i.2) - ∑ x ∈ c.support, c x * ∑ j ∈ c.support, c j * sp (Y x.1 x.2) (Y j.1 j.2) ≤ C -/ linarith
lemma besE (s : Finset Ix) {f} (a : ContDiff ℝ 1 f) : ∑ p ∈ s, p.1*(p.1+1)*co f p^2 ≤ EE f f := by
  have := sum_nonneg (s:=univ) fun k _ => (si_0 _).trans_eq (si_sq s (co f) (LL_c k a) fun p => LL_c k (Y_cd p.1 p.2))
  --> this : 0 ≤ ∑ i, (sp (LL i f) (LL i f) - 2 * ∑ i_1 ∈ s, co f i_1 * sp (LL i f) (LL i (Y i_1.1 i_1.2)) + ∑ i_1 ∈ s, co f i_1 * ∑ j ∈ s, co f j * sp (LL i (Y i_1.1 i_1.2)) (LL i (Y j.1 j.2)))
  simp only [sum_add_distrib,sum_sub_distrib,← mul_sum,sum_comm (s:=(univ : Finset (Fin 3))) (t:=s),sp,← EE_s a a,← EE_s a (Y_cd ..),← EE_s (Y_cd ..) (Y_cd ..)] at this
  --> this : 0 ≤ EE f f - 2 * ∑ x ∈ s, co f x * EE f (Y x.1 x.2) + ∑ x ∈ s, co f x * ∑ x_1 ∈ s, co f x_1 * EE (Y x.1 x.2) (Y x_1.1 x_1.2)
  have g (l m) : EE f (Y l m) = l*(l+1)*co f (l,m) := green _ _ _ a
  have g' (l m j n) : EE (Y l m) (Y j n) = l*(l+1)*sp (Y l m) (Y j n) := by rw [EE_c,sp_c]; /-> ⊢ EE (Y j n) (Y l m) = ↑l * (↑l + 1) * sp (Y j n) (Y l m) -/ exact green _ _ _ (Y_cd ..)
  simp +contextual only [g,g',mul_left_comm (co f _) (_*_),← mul_sum,Y_s',← sq] at this
  --> this : 0 ≤ EE f f - 2 * ∑ x ∈ s, ↑x.1 * (↑x.1 + 1) * co f x ^ 2 + ∑ x ∈ s, ↑x.1 * (↑x.1 + 1) * co f x ^ 2
  linarith
def Ms : Finset ℤ := Icc (-18) 18
lemma mem_Ms (m) : m ∈ Ms ↔ m.natAbs<19 := by simp [Ms]; /-> ⊢ -18 ≤ m ∧ m ≤ 18 ↔ m.natAbs < 19 -/ omega
lemma poin (L : ℕ) (hL : 0<L) (h : L≤19) {f} (a : ContDiff ℝ 1 f) : L*(L+1)*(sp f f-∑ p ∈ range L ×ˢ Ms, co f p^2) ≤ EE f f-∑ p ∈ range L ×ˢ Ms, p.1*(p.1+1)*co f p^2 := by
  rw [← le_div_iff₀' (by positivity),sub_le_iff_le_add]
  --> ⊢ sp f f ≤ (EE f f - …) / (↑L * (↑L + 1)) + ∑ p ∈ range L ×ˢ Ms, co f p ^ 2
  refine pars a.continuous fun s => ?_
  --> s : Finset Ix  ⊢ ∑ p ∈ s, co f p ^ 2 ≤ …
  have := besE (s ∪ range L ×ˢ Ms) a
  --> this : ∑ p ∈ s ∪ range L ×ˢ Ms, ↑p.1 * (↑p.1 + 1) * co f p ^ 2 ≤ EE f f
  refine (sum_le_sum_of_subset_of_nonneg (subset_union_left (s₂:=range L ×ˢ Ms)) fun _ _ _ => sq_nonneg _).trans ?_
  --> ⊢ ∑ i ∈ s ∪ range L ×ˢ Ms, co f i ^ 2 ≤ …
  rw [← sum_sdiff subset_union_right] at this ⊢
  --> this : ∑ x ∈ (s ∪ range L ×ˢ Ms) \ range L ×ˢ Ms, ↑x.1 * (↑x.1 + 1) * co f x ^ 2 + ∑ x ∈ range L ×ˢ Ms, ↑x.1 * (↑x.1 + 1) * co f x ^ 2 ≤ EE f f
  --> ⊢ ∑ x ∈ (s ∪ range L ×ˢ Ms) \ range L ×ˢ Ms, co f x ^ 2 + ∑ x ∈ range L ×ˢ Ms, co f x ^ 2 ≤ …
  rw [add_le_add_iff_right,le_div_iff₀' (by positivity),mul_sum]
  --> ⊢ ∑ i ∈ (s ∪ range L ×ˢ Ms) \ range L ×ˢ Ms, ↑L * (↑L + 1) * co f i ^ 2 ≤ EE f f - …
  refine le_trans (sum_le_sum fun p hp => ?_) (le_sub_iff_add_le.2 this)
  --> p : ℕ × ℤ;  hp : p ∈ (s ∪ range L ×ˢ Ms) \ range L ×ˢ Ms
  --> ⊢ ↑L * (↑L + 1) * co f p ^ 2 ≤ ↑p.1 * (↑p.1 + 1) * co f p ^ 2
  by_cases k : p.2.natAbs ≤ p.1
  --> k : p.2.natAbs ≤ p.1
  · have := (mem_sdiff.1 hp).2
    --> this : p ∉ range L ×ˢ Ms
    simp only [mem_product,mem_range,mem_Ms] at this
    --> this : ¬(p.1 < L ∧ p.2.natAbs < 19)
    have : L ≤ p.1 := by omega
    gcongr
  --> k : ¬p.2.natAbs ≤ p.1
  · simp [co_0 f k]
lemma Y_ro (O : Iso) {l} (h : l<19) (m x) : Y l m (O x) = ∑ n ∈ Ms, sp (Y l m ∘ O) (Y l n)*Y l n x := by
  have c : Continuous (Y l m ∘ O) := by fun_prop
  have e := bes_e ({l} ×ˢ Ms) c
  --> e : (si fun x => ((Y l m ∘ ⇑O) x - ∑ i ∈ {l} ×ˢ Ms, co (Y l m ∘ ⇑O) i * Y i.1 i.2 x) ^ 2) = sp (Y l m ∘ ⇑O) (Y l m ∘ ⇑O) - ∑ p ∈ {l} ×ˢ Ms, co (Y l m ∘ ⇑O) p ^ 2
  have := pars c (C:=∑ p ∈ {l} ×ˢ Ms, co (Y l m ∘ O) p^2) fun s => by
    --> s : Finset Ix  ⊢ ∑ p ∈ s, co (Y l m ∘ ⇑O) p ^ 2 ≤ ∑ p ∈ {l} ×ˢ Ms, co (Y l m ∘ ⇑O) p ^ 2
    rw [← sum_filter_ne_zero s]
    --> ⊢ ∑ x ∈ s with co (Y l m ∘ ⇑O) x ^ 2 ≠ 0, co (Y l m ∘ ⇑O) x ^ 2 ≤ ∑ p ∈ {l} ×ˢ Ms, co (Y l m ∘ ⇑O) p ^ 2
    refine sum_le_sum_of_subset_of_nonneg (fun p hp => ?_) fun _ _ _ => sq_nonneg _
    --> p : Ix;  hp : p ∈ {x ∈ s | co (Y l m ∘ ⇑O) x ^ 2 ≠ 0}  ⊢ p ∈ {l} ×ˢ Ms
    have k : co (Y l m ∘ O) p ≠ 0 := by simpa using (mem_filter.1 hp).2
    have a : l=p.1 := by by_contra n; /-> n : ¬l = p.1  ⊢ False -/ exact k (W_o O _ _ _ _ n)
    have b := not_not.1 (mt (co_0 _) k)
    --> b : p.2.natAbs ≤ p.1
    simp only [mem_product,mem_singleton,mem_Ms]; /-> ⊢ p.1 = l ∧ p.2.natAbs < 19 -/ omega
  --> this : sp (Y l m ∘ ⇑O) (Y l m ∘ ⇑O) ≤ ∑ p ∈ {l} ×ˢ Ms, co (Y l m ∘ ⇑O) p ^ 2
  have z := le_antisymm (e.trans_le (sub_nonpos.2 this)) (si_0 _)
  --> z : (si fun x => ((Y l m ∘ ⇑O) x - ∑ i ∈ {l} ×ˢ Ms, co (Y l m ∘ ⇑O) i * Y i.1 i.2 x) ^ 2) = 0
  have cc : Continuous fun x : Sp => ((Y l m ∘ O) x-∑ i ∈ {l} ×ˢ Ms, co (Y l m ∘ O) i*Y i.1 i.2 x)^2 :=
    ((c.comp continuous_subtype_val).sub (by fun_prop)).pow 2
  rw [si,integral_eq_zero_iff_of_nonneg (fun _ => sq_nonneg _) (spI cc),Continuous.ae_eq_iff_eq _ cc continuous_zero] at z
  --> z : (fun x => ((Y l m ∘ ⇑O) ↑x - ∑ i ∈ {l} ×ˢ Ms, co (Y l m ∘ ⇑O) i * Y i.1 i.2 ↑x) ^ 2) = 0
  obtain ⟨r,y,rfl⟩ : ∃ (r : ℝ) (y : Sp), x = r • y.1 := by
    by_cases k : x=0
    --> k : x = 0
    · exact ⟨0,Classical.arbitrary _,by simp [k]⟩
    --> k : ¬x = 0
    · exact ⟨‖x‖,⟨‖x‖⁻¹ • x,by simp [norm_smul,k]⟩,by simp [k]⟩
  --> ⊢ Y l m (O (r • ↑y)) = ∑ n ∈ Ms, sp (Y l m ∘ ⇑O) (Y l n) * Y l n (r • ↑y)
  have := congrFun z y
  --> this : ((Y l m ∘ ⇑O) ↑y - ∑ i ∈ {l} ×ˢ Ms, co (Y l m ∘ ⇑O) i * Y i.1 i.2 ↑y) ^ 2 = 0 y
  simp [sub_eq_zero,co] at this
  --> this : Y l m (O ↑y) = ∑ x ∈ Ms, sp (Y l m ∘ ⇑O) (Y l x) * Y l x ↑y
  simp only [map_smul,Y_h,this,mul_sum,mul_left_comm]
def hh : ℕ → ℕ → ℝ → ℝ → ℝ
  | 0,n,t,r => exp (-(r^2/t))/√t^(2*n+3)
  | k+1,n,t,r => (4*n+6)*hh k (n+1) t r-4*r^2*hh k (n+2) t r
@[fun_prop] lemma hh_c (k n t) : Continuous (hh k n t) := by
  induction k generalizing n with
  --> ⊢ Continuous (hh 0 n t)
  | zero => change Continuous fun r => hh _ _ _ r; simp only [hh]; /-> ⊢ Continuous fun r => rexp (-(r ^ 2 / t)) / √t ^ (2 * n + 3) -/ fun_prop
  --> ih : ∀ (n : ℕ), Continuous (hh k n t)  ⊢ Continuous (hh (k + 1) n t)
  | succ k ih => change Continuous fun r => hh _ _ _ r; simp only [hh]; /-> ⊢ Continuous fun r => (4 * ↑n + 6) * hh k (n + 1) t r - 4 * r ^ 2 * hh k (n + 2) t r -/ fun_prop
lemma hh_s {t} (h : 0<t) (n r) : hh 0 (n+1) t r = hh 0 n t r/t := by
  rw [hh,hh,show 2*(n+1)+3 = 2*n+3+2 by ring,pow_add,sq_sqrt h.le,div_div]
lemma hh_d {t} (h : 0<t) (k n r) : HasDerivAt (hh k n · r) (-1/4*hh (k+1) n t r) t := by
  induction k generalizing n with
  | zero =>
    --> ⊢ HasDerivAt (fun x => hh 0 n x r) (-1 / 4 * hh (0 + 1) n t r) t
    refine (((hasDerivAt_const t (r^2)).fun_div (hasDerivAt_id' t) h.ne').fun_neg.exp.fun_div ((hasDerivAt_sqrt h.ne').fun_pow (2*n+3)) (by positivity)).congr_deriv ?_
    --> ⊢ (rexp (-(r ^ 2 / t)) * -((0 * t - r ^ 2 * 1) / t ^ 2) * √t ^ (2 * n + 3) - rexp (-(r ^ 2 / t)) * (↑(2 * n + 3) * √t ^ (2 * n + 3 - 1) * (1 / (2 * √t)))) / (√t ^ (2 * n + 3)) ^ 2 = -1 / 4 * hh (0 + 1) n t r
    obtain ⟨s,s0,rfl⟩ : ∃ s, 0<s ∧ t=s^2 := ⟨√t,by positivity,(sq_sqrt h.le).symm⟩
    --> ⊢ (rexp (-(r ^ 2 / s ^ 2)) * -((0 * s ^ 2 - r ^ 2 * 1) / (s ^ 2) ^ 2) * √(s ^ 2) ^ (2 * n + 3) - rexp (-(r ^ 2 / s ^ 2)) * (↑(2 * n + 3) * √(s ^ 2) ^ (2 * n + 3 - 1) * (1 / (2 * √(s ^ 2))))) / (√(s ^ 2) ^ (2 * n + 3)) ^ 2 = -1 / 4 * hh (0 + 1) n (s ^ 2) r
    simp [hh,sqrt_sq s0.le]; field_simp; /-> ⊢ (r ^ 2 * s ^ (2 * n + 3) * 2 - s ^ 3 * (2 * ↑n + 3) * s ^ (2 * n + 2)) * 4 * s ^ (2 * (n + 1) + 3) * s ^ (2 * (n + 2) + 3) = -(s ^ 4 * (s ^ (2 * n + 3)) ^ 2 * 2 * ((↑n * 4 + 6) * s ^ (2 * (n + 2) + 3) - r ^ 2 * 4 * s ^ (2 * (n + 1) + 3))) -/ ring
  --> ih : ∀ (n : ℕ), HasDerivAt (fun x => hh k n x r) (-1 / 4 * hh (k + 1) n t r) t
  --> ⊢ HasDerivAt (fun x => hh (k + 1) n x r) (-1 / 4 * hh (k + 1 + 1) n t r) t
  | succ k ih => exact (((ih (n+1)).const_mul _).sub ((ih (n+2)).const_mul _)).congr_deriv (by rw [hh.eq_2 _ _ _ (k+1)]; /-> ⊢ (4 * ↑n + 6) * (-1 / 4 * hh (k + 1) (n + 1) t r) - 4 * r ^ 2 * (-1 / 4 * hh (k + 1) (n + 2) t r) = -1 / 4 * ((4 * ↑n + 6) * hh (k + 1) (n + 1) t r - 4 * r ^ 2 * hh (k + 1) (n + 2) t r) -/ ring)
lemma hh_g (n t x) : hh 0 n t ‖x‖ = (√t^(2*n+3))⁻¹*ga t⁻¹ x := by rw [hh,ga]; /-> ⊢ rexp (-(‖x‖ ^ 2 / t)) / √t ^ (2 * n + 3) = (√t ^ (2 * n + 3))⁻¹ * rexp (-t⁻¹ * ‖x‖ ^ 2) -/ ring_nf
def GG (l : ℕ) (m : ℤ) (t : ℝ) : Sch := (√t^(2*l+3))⁻¹ • SchwartzMap.smulLeftCLM ℝ (Y l m) (gs t⁻¹)
lemma GG_ap {t} (h : 0<t) (l m x) : GG l m t x = hh 0 l t ‖x‖*Y l m x := by
  simp [GG,Y_t,gs_ap (inv_pos.2 h),hh_g]; /-> ⊢ (√t ^ (2 * l + 3))⁻¹ * (Y l m x * ga t⁻¹ x) = (√t ^ (2 * l + 3))⁻¹ * ga t⁻¹ x * Y l m x -/ ring
lemma KG_ap {t} (h : 0<t) (l m x) : K (GG l m t) x = hh 1 l t ‖x‖*Y l m x := by
  have e : ⇑(GG l m t) = fun x => (√t^(2*l+3))⁻¹*ga t⁻¹ x*Y l m x := by ext; /-> ⊢ (GG l m t) x✝ = (√t ^ (2 * l + 3))⁻¹ * ga t⁻¹ x✝ * Y l m x✝ -/ rw [GG_ap h,hh_g]
  rw [hh,hh_s h (l+1),hh_s h,hh_g]; unfold Y at *
  --> e : ⇑(GG l m t) = fun x => (√t ^ (2 * l + 3))⁻¹ * ga t⁻¹ x * W (↑(nr l m)⁻¹ * (1 - Complex.I)) (l + 1) m x
  --> ⊢ (K (GG l m t)) x = ((4 * ↑l + 6) * ((√t ^ (2 * l + 3))⁻¹ * ga t⁻¹ x / t) - 4 * ‖x‖ ^ 2 * ((√t ^ (2 * l + 3))⁻¹ * ga t⁻¹ x / t / t)) * W (↑(nr l m)⁻¹ * (1 - Complex.I)) (l + 1) m x
  generalize (√t^(2*l+3))⁻¹ = s at *
  --> s : ℝ;  e : ⇑(GG l m t) = fun x => s * ga t⁻¹ x * W (↑(nr l m)⁻¹ * (1 - Complex.I)) (l + 1) m x
  --> ⊢ (K (GG l m t)) x = ((4 * ↑l + 6) * (s * ga t⁻¹ x / t) - 4 * ‖x‖ ^ 2 * (s * ga t⁻¹ x / t / t)) * …
  generalize (_:ℂ)*(1-Complex.I) = c at *
  --> c : ℂ;  e : ⇑(GG l m t) = fun x => s * ga t⁻¹ x * W c (l + 1) m x
  --> ⊢ (K (GG l m t)) x = … * W c (l + 1) m x
  obtain ⟨g,g1,g2,g3,g4⟩ := W_h c l m
  --> g : Fin 3 → Space → ℝ;  g1 : ∀ (k : Fin 3), ContDiff ℝ 1 (g k)
  --> g2 : ∀ (k : Fin 3) (x : Space), (fderiv ℝ (W c (l + 1) m) x) (ee k) = g k x
  --> g3 : ∀ (k : Fin 3) (x : Space), (fderiv ℝ (g k) x) x = (↑l - 1) * g k x
  --> g4 : ∀ (x : Space), ∑ k, (fderiv ℝ (g k) x) (ee k) = 0
  have gd k := (g1 k).differentiable (by simp)
  --> gd : ∀ (k : Fin 3), Differentiable ℝ (g k)
  have d (k) : ⇑(dd (ee k) (GG l m t)) = fun x => s*ga t⁻¹ x*(g k x-2*t⁻¹*x k*W c (l+1) m x) := by
    ext x; have : ⟪x,ee k⟫ = x k := by fin_cases k <;> simp [inn3]
    --> ⊢ ((dd (ee k)) (GG l m t)) x = s * ga t⁻¹ x * (g k x - 2 * t⁻¹ * x.ofLp k * W c (l + 1) m x)
    rw [dd_ap,e]; simp (disch:=fun_prop) only [fderiv_fun_mul]; simp [ga_d,g2,this]; /-> ⊢ s * ga t⁻¹ x * g k x + -(W c (l + 1) m x * (s * (2 * t⁻¹ * x.ofLp k * ga t⁻¹ x))) = … -/ ring
  have a := W_e c (l+1) m x
  --> a : (fderiv ℝ (W c (l + 1) m) x) x = (↑(l + 1) - 1) * W c (l + 1) m x
  rw [clm3] at a; simp only [g2] at a; push_cast at a
  --> a : x.ofLp 0 * g 0 x + x.ofLp 1 * g 1 x + x.ofLp 2 * g 2 x = (↑l + 1 - 1) * W c (l + 1) m x
  have b := g4 x
  --> b : ∑ k, (fderiv ℝ (g k) x) (ee k) = 0
  simp only [K_def,SchwartzMap.neg_apply,ssum,dd_ap,d]
  --> ⊢ -∑ i, (fderiv ℝ (fun x => s * ga t⁻¹ x * (g i x - 2 * t⁻¹ * x.ofLp i * W c (l + 1) m x)) x) (ee i) = …
  simp (disch:=fun_prop) only [fderiv_fun_mul,fderiv_fun_sub]
  --> ⊢ -∑ x_1, ((s * ga t⁻¹ x) • (fderiv ℝ (g x_1) x - ((2 * t⁻¹ * x.ofLp x_1) • fderiv ℝ (W c (l + 1) m) x + W c (l + 1) m x • ((2 * t⁻¹) • fderiv ℝ (fun y => y.ofLp x_1) x + x.ofLp x_1 • (2 • fderiv ℝ (fun y => t⁻¹) x + t⁻¹ • fderiv ℝ (fun y => 2) x)))) + (g x_1 x - 2 * t⁻¹ * x.ofLp x_1 * W c (l + 1) m x) • (s • fderiv ℝ (ga t⁻¹) x + ga t⁻¹ x • fderiv ℝ (fun y => s) x)) (ee x_1) = …
  simp [Fin.sum_univ_three,ga_d,g2,inn3,nsq] at b ⊢
  --> b : (fderiv ℝ (g 0) x) (ee 0) + (fderiv ℝ (g 1) x) (ee 1) + (fderiv ℝ (g 2) x) (ee 2) = 0  ⊢ (long)
  linear_combination s*ga t⁻¹ x*(4*t⁻¹*a-b)
lemma GG_d {t} (h : 0<t) (l m f) : HasDerivAt (fun t => ip (GG l m t) f) (-1/4*ip (K (GG l m t)) f) t := by
  let g := SchwartzMap.smulLeftCLM ℝ (Y l m) f
  have ge (x) : g x = Y l m x*f x := by simp [g,Y_t]
  have := (hasDerivAt_integral_of_dominated_loc_of_deriv_le (μ:=volume) (x₀:=t) (F:=fun t x => hh 0 l t ‖x‖*g x) (F':=fun t x => -1/4*hh 1 l t ‖x‖*g x)
    (bound:=fun x => (l+3/2)*hh 0 (l+1) (t/2) 0*‖g x‖+hh 0 (l+2) (t/2) 0*(‖x‖^2*‖g x‖)) (Ioi_mem_nhds (half_lt_self h))
    (.of_forall fun _ => Continuous.aestronglyMeasurable (by fun_prop)) (by simpa [GG_ap h,ge,mul_assoc] using sI (GG l m t) f) (Continuous.aestronglyMeasurable (by fun_prop))
    (.of_forall fun x s (hs : t/2<s) => by
      --> x : Space;  s : ℝ;  hs : t / 2 < s
      --> ⊢ ‖-1 / 4 * hh 1 l s ‖x‖ * g x‖ ≤ (↑l + 3 / 2) * hh 0 (l + 1) (t / 2) 0 * ‖g x‖ + hh 0 (l + 2) (t / 2) 0 * (‖x‖ ^ 2 * ‖g x‖)
      have s0 : 0<s := by linarith
      have b (n) : |hh 0 n s ‖x‖| ≤ hh 0 n (t/2) 0 := by
        rw [hh,hh,abs_of_pos (by positivity)]; gcongr exp ?_/√?_^_; simp; /-> ⊢ 0 ≤ ‖x‖ ^ 2 / s -/ positivity
      rw [hh.eq_2]; simp only [norm_eq_abs,abs_mul]; grw [abs_sub]; simp only [abs_mul]; grw [b,b]
      --> ⊢ |-1 / 4| * (|4 * ↑l + 6| * hh 0 (l + 1) (t / 2) 0 + |4| * |‖x‖ ^ 2| * hh 0 (l + 2) (t / 2) 0) * |g x| ≤ … * |g x| + hh 0 (l + 2) (t / 2) 0 * (‖x‖ ^ 2 * |g x|)
      rw [abs_of_pos (a:=4*(l:ℝ)+6) (by positivity)]; norm_num; /-> ⊢ 1 / 4 * ((4 * ↑l + 6) * hh 0 (l + 1) (t / 2) 0 + 4 * ‖x‖ ^ 2 * hh 0 (l + 2) (t / 2) 0) * |g x| ≤ … -/ linarith)
    ((g.integrable.norm.const_mul _).add ((g.integrable_pow_mul _ 2).const_mul _))
    (.of_forall fun x s (hs : t/2<s) => (hh_d (by linarith) 0 l _).mul_const _)).2
  --> this : HasDerivAt (fun n => ∫ (a : Space), hh 0 l n ‖a‖ * g a) (∫ (a : Space), -1 / 4 * hh 1 l t ‖a‖ * g a) t
  refine (this.congr_deriv ?_).congr_of_eventuallyEq ((eventually_gt_nhds h).mono fun s hs => ?_)
  --> ⊢ ∫ (a : Space), -1 / 4 * hh 1 l t ‖a‖ * g a = -1 / 4 * (ip (K (GG l m t))) f
  · simp only [ip_def,KG_ap h,ge,mul_assoc,integral_const_mul]
  --> s : ℝ;  hs : 0 < s  ⊢ (fun t => (ip (GG l m t)) f) s = (fun n => ∫ (a : Space), hh 0 l n ‖a‖ * g a) s
  · simp only [ip_def,GG_ap hs,ge,mul_assoc]
lemma YY_I {a} (h : 0<a) (l m j n) : Integrable fun x => Y l m x*Y j n x*ga a x := by
  simpa [SchwartzMap.smulLeftCLM_apply (Y_t _ _),gs_ap h,mul_assoc] using (SchwartzMap.smulLeftCLM ℝ (Y l m) (SchwartzMap.smulLeftCLM ℝ (Y j n) (gs a))).integrable (μ:=volume)
lemma YY_i {a} (h : 0<a) (l m j n) : ∫ x, Y l m x*Y j n x*ga a x = if l=j ∧ m=n ∧ m.natAbs ≤ l then gm l/√a^(2*l+3) else 0 := by
  have (r : ℝ) : r^2*si (fun x => Y l m (r • x)*Y j n (r • x)*ga a (r • x)) = r^(l+j+2)*exp (-a*r^2)*sp (Y l m) (Y j n) := by
    rw [sp,← si_mul,← si_mul]; refine si_congr fun x h => ?_
    --> x : Space;  h : ‖x‖ = 1
    --> ⊢ r ^ 2 * (Y l m (r • x) * Y j n (r • x) * ga a (r • x)) = r ^ (l + j + 2) * rexp (-a * r ^ 2) * (Y l m x * Y j n x)
    simp [Y_h,ga,norm_smul,h]; /-> ⊢ r ^ 2 * (r ^ l * Y l m x * (r ^ j * Y j n x) * rexp (-(a * r ^ 2))) = r ^ (l + j + 2) * rexp (-(a * r ^ 2)) * (Y l m x * Y j n x) -/ ring
  simp only [(polar (YY_I h ..)).2,this,integral_mul_const,Y_o]
  --> ⊢ ((∫ (a_1 : ℝ) in Set.Ioi 0, a_1 ^ (l + j + 2) * rexp (-a * a_1 ^ 2)) * if l = j ∧ m = n ∧ m.natAbs ≤ l then 1 else 0) = …
  split_ifs with k
  --> k : l = j ∧ m = n ∧ m.natAbs ≤ l
  --> ⊢ (∫ (a_1 : ℝ) in Set.Ioi 0, a_1 ^ (l + j + 2) * rexp (-a * a_1 ^ 2)) * 1 = gm l / √a ^ (2 * l + 3)
  · rw [← k.1,← two_mul,mom h,mul_one]
  --> k : ¬(l = j ∧ m = n ∧ m.natAbs ≤ l)
  --> ⊢ (∫ (a_1 : ℝ) in Set.Ioi 0, a_1 ^ (l + j + 2) * rexp (-a * a_1 ^ 2)) * 0 = 0
  · simp
def cf (m j l n : ℕ) : ℝ := if m ≤ j then tc m j l*tc m j n*gm j*(-1)^(n-j) else 0
def JJ (k m l n : ℕ) (t R : ℝ) := ∑ j ∈ range (min l n+1), cf m j l n*(R^(l-j+(n-j))*hh k (l+n-j) t R)
lemma J0 {t s} (ht : 0<t) (hs : 0<s) (l m n m') (R : ℝ) : ip (GG l m t) (tr (R • ee 2) (GG n m' s)) = if m=m' then JJ 0 m.natAbs l n (t+s) R else 0 := by
  have p : 0<(t+s)/(t*s) := by positivity
  have e (x) : GG l m t (x+(t*R/(t+s)) • ee 2)*tr (R • ee 2) (GG n m' s) (x+(t*R/(t+s)) • ee 2) = exp (-(R^2/(t+s)))/√t^(2*l+3)/√s^(2*n+3)*(Y l m (x+(t*R/(t+s)) • ee 2)*Y n m' (x+(-1*s*R/(t+s)) • ee 2)*ga ((t+s)/(t*s)) x) := by
    rw [tr_ap,add_sub_assoc,← sub_smul,show t*R/(t+s)-R = -1*s*R/(t+s) by field_simp; ring,GG_ap ht,GG_ap hs,hh,hh,ga]
    --> ⊢ rexp (-(‖x + (t * R / (t + s)) • ee 2‖ ^ 2 / t)) / √t ^ (2 * l + 3) * … * (rexp (-(‖x + (-1 * s * R / (t + s)) • ee 2‖ ^ 2 / s)) / √s ^ (2 * n + 3) * …) = rexp (-(R ^ 2 / (t + s))) / √t ^ (2 * l + 3) / √s ^ (2 * n + 3) * (Y l m (x + (t * R / (t + s)) • ee 2) * Y n m' (x + (-1 * s * R / (t + s)) • ee 2) * rexp (-((t + s) / (t * s)) * ‖x‖ ^ 2))
    have k (a b c d u v y z : ℝ) (h : a+b=c+d) : exp a/u*y*(exp b/v*z) = exp c/u/v*(y*z*exp d) := by
      have := congrArg exp h; rw [exp_add,exp_add] at this; /-> this : rexp a * rexp b = rexp c * rexp d -/ linear_combination y*z/u/v*this
    apply k; simp [nsq]; field_simp; /-> ⊢ -(s * ((x.ofLp 0 ^ 2 + x.ofLp 1 ^ 2) * (t + s) ^ 2 + (x.ofLp 2 * (t + s) + t * R) ^ 2)) + -(t * ((x.ofLp 0 ^ 2 + x.ofLp 1 ^ 2) * (t + s) ^ 2 + (x.ofLp 2 * (t + s) + -(R * s)) ^ 2)) = (t + s) * (-(t * R ^ 2 * s) + -((t + s) ^ 2 * (x.ofLp 0 ^ 2 + x.ofLp 1 ^ 2 + x.ofLp 2 ^ 2))) -/ ring
  have k (a b c d e : ℝ) : a*b*(c*d)*e = a*c*(b*d*e) := by ring
  rw [ip_def,← integral_add_right_eq_self _ ((t*R/(t+s)) • ee 2)]
  --> ⊢ ∫ (x : Space), (GG l m t) (x + (t * R / (t + s)) • ee 2) * ((tr (R • ee 2)) (GG n m' s)) (x + (t * R / (t + s)) • ee 2) ∂volume = …
  simp only [e,integral_const_mul,Y_tr,sum_mul_sum,← sum_product']
  --> ⊢ rexp (-(R ^ 2 / (t + s))) / √t ^ (2 * l + 3) / √s ^ (2 * n + 3) * ∫ (a : Space), (∑ x ∈ range (l + 1) ×ˢ range (n + 1), (t * R / (t + s)) ^ (l - x.1) * tc m.natAbs x.1 l * Y x.1 m a * ((-1 * s * R / (t + s)) ^ (n - x.2) * tc m'.natAbs x.2 n * Y x.2 m' a)) * ga ((t + s) / (t * s)) a ∂volume = …
  simp only [sum_mul,k _ (Y _ _ _)]
  --> ⊢ … * ∫ (a : Space), ∑ x ∈ range (l + 1) ×ˢ range (n + 1), … * ((-1 * s * R / (t + s)) ^ (n - x.2) * tc m'.natAbs x.2 n) * (Y x.1 m a * Y x.2 m' a * ga ((t + s) / (t * s)) a) ∂volume = …
  rw [integral_finset_sum _ fun _ _ => (YY_I p ..).const_mul _,sum_product]
  --> ⊢ … * ∑ x ∈ range (l + 1), ∑ y ∈ range (n + 1), ∫ (a : Space), (t * R / (t + s)) ^ (l - (x, y).1) * tc m.natAbs (x, y).1 l * ((-1 * s * R / (t + s)) ^ (n - (x, y).2) * tc m'.natAbs (x, y).2 n) * (Y (x, y).1 m a * Y (x, y).2 m' a * ga ((t + s) / (t * s)) a) = …
  simp only [integral_const_mul,YY_i p]
  --> ⊢ (… * ∑ x ∈ range (l + 1), ∑ x_1 ∈ range (n + 1), (t * R / (t + s)) ^ (l - x) * tc m.natAbs x l * ((-1 * s * R / (t + s)) ^ (n - x_1) * tc m'.natAbs x_1 n) * if x = x_1 ∧ m = m' ∧ m.natAbs ≤ x then gm x / √((t + s) / (t * s)) ^ (2 * x + 3) else 0) = …
  by_cases h : m=m'
  swap; /-> h : ¬m = m' -/ · simp [h]
  --> h : m = m'
  subst h
  --> e : ∀ (x : Space), … * ((tr (R • ee 2)) (GG n m s)) (x + (t * R / (t + s)) • ee 2) = … * (… * Y n m (x + (-1 * s * R / (t + s)) • ee 2) * ga ((t + s) / (t * s)) x)
  --> ⊢ (… * ∑ x ∈ range (l + 1), ∑ x_1 ∈ range (n + 1), … * ((-1 * s * R / (t + s)) ^ (n - x_1) * tc m.natAbs x_1 n) * if x = x_1 ∧ m = m ∧ m.natAbs ≤ x then … else 0) = if m = m then JJ 0 m.natAbs l n (t + s) R else 0
  simp only [true_and,ite_and,mul_ite,mul_zero,sum_ite_eq,if_true,sum_ite_mem,range_inter_range,Nat.add_min_add_right]
  --> ⊢ (… * ∑ x ∈ range (min l n + 1), if m.natAbs ≤ x then … * ((-1 * s * R / (t + s)) ^ (n - x) * tc m.natAbs x n) * (gm x / √((t + s) / (t * s)) ^ (2 * x + 3)) else 0) = JJ 0 m.natAbs l n (t + s) R
  rw [JJ,mul_sum]; refine sum_congr rfl fun j hj => ?_
  --> j : ℕ;  hj : j ∈ range (min l n + 1)
  --> ⊢ (… * if m.natAbs ≤ j then (t * R / (t + s)) ^ (l - j) * tc m.natAbs j l * ((-1 * s * R / (t + s)) ^ (n - j) * tc m.natAbs j n) * (gm j / √((t + s) / (t * s)) ^ (2 * j + 3)) else 0) = cf m.natAbs j l n * (R ^ (l - j + (n - j)) * hh 0 (l + n - j) (t + s) R)
  rw [cf]; split_ifs; swap; /-> h✝ : ¬m.natAbs ≤ j  ⊢ rexp (-(R ^ 2 / (t + s))) / √t ^ (2 * l + 3) / √s ^ (2 * n + 3) * 0 = 0 * (R ^ (l - j + (n - j)) * hh 0 (l + n - j) (t + s) R) -/ · simp
  --> h✝ : m.natAbs ≤ j  ⊢ … * (… * …) = tc m.natAbs j l * tc m.natAbs j n * gm j * (-1) ^ (n - j) * …
  obtain ⟨a,rfl⟩ := Nat.exists_eq_add_of_le (show j ≤ l by simp at hj; /-> hj : j ≤ l ∧ j ≤ n -/ omega)
  --> a : ℕ
  --> e : ∀ (x : Space), (GG (j + a) m t) (x + (t * R / (t + s)) • ee 2) * … = rexp (-(R ^ 2 / (t + s))) / √t ^ (2 * (j + a) + 3) / √s ^ (2 * n + 3) * (Y (j + a) m (x + (t * R / (t + s)) • ee 2) * … * ga ((t + s) / (t * s)) x)
  --> hj : j ∈ range (min (j + a) n + 1)
  --> ⊢ rexp (-(R ^ 2 / (t + s))) / √t ^ (2 * (j + a) + 3) / √s ^ (2 * n + 3) * ((t * R / (t + s)) ^ (j + a - j) * tc m.natAbs j (j + a) * … * …) = tc m.natAbs j (j + a) * tc m.natAbs j n * gm j * (-1) ^ (n - j) * (R ^ (j + a - j + (n - j)) * hh 0 (j + a + n - j) (t + s) R)
  obtain ⟨b,rfl⟩ := Nat.exists_eq_add_of_le (show j ≤ n by simp at hj; /-> hj : j ≤ n -/ omega)
  --> b : ℕ
  --> e : ∀ (x : Space), … * ((tr (R • ee 2)) (GG (j + b) m s)) (x + (t * R / (t + s)) • ee 2) = … / √s ^ (2 * (j + b) + 3) * (… * Y (j + b) m (x + (-1 * s * R / (t + s)) • ee 2) * ga ((t + s) / (t * s)) x)
  --> hj : j ∈ range (min (j + a) (j + b) + 1)
  --> ⊢ … / √s ^ (2 * (j + b) + 3) * (… * ((-1 * s * R / (t + s)) ^ (j + b - j) * tc m.natAbs j (j + b)) * …) = tc m.natAbs j (j + a) * tc m.natAbs j (j + b) * gm j * (-1) ^ (j + b - j) * (R ^ (j + a - j + (j + b - j)) * hh 0 (j + a + (j + b) - j) (t + s) R)
  have u0 := add_pos ht hs
  --> u0 : 0 < t + s
  generalize t+s = u at *
  --> u : ℝ;  p : 0 < u / (t * s)
  --> e : ∀ (x : Space), (GG (j + a) m t) (x + (t * R / u) • ee 2) * ((tr (R • ee 2)) (GG (j + b) m s)) (x + (t * R / u) • ee 2) = rexp (-(R ^ 2 / u)) / √t ^ (2 * (j + a) + 3) / √s ^ (2 * (j + b) + 3) * (Y (j + a) m (x + (t * R / u) • ee 2) * Y (j + b) m (x + (-1 * s * R / u) • ee 2) * ga (u / (t * s)) x)
  --> u0 : 0 < u
  --> ⊢ rexp (-(R ^ 2 / u)) / √t ^ (2 * (j + a) + 3) / √s ^ (2 * (j + b) + 3) * ((t * R / u) ^ (j + a - j) * tc m.natAbs j (j + a) * ((-1 * s * R / u) ^ (j + b - j) * tc m.natAbs j (j + b)) * (gm j / √(u / (t * s)) ^ (2 * j + 3))) = … * (R ^ (j + a - j + (j + b - j)) * hh 0 (j + a + (j + b) - j) u R)
  rw [show j+a+(j+b)-j = j+a+b by omega,hh,sqrt_div u0.le,sqrt_mul ht.le]
  --> ⊢ … * (… * (gm j / (√u / (√t * √s)) ^ (2 * j + 3))) = … * (R ^ (j + a - j + (j + b - j)) * (rexp (-(R ^ 2 / u)) / √u ^ (2 * (j + a + b) + 3)))
  generalize exp _ = E
  --> E : ℝ
  --> ⊢ E / √t ^ (2 * (j + a) + 3) / √s ^ (2 * (j + b) + 3) * … = … * (R ^ (j + a - j + (j + b - j)) * (E / √u ^ (2 * (j + a + b) + 3)))
  have q {t : ℝ} (h : 0<t) : ∃ s, 0<s ∧ t=s^2 := ⟨√t,by positivity,(sq_sqrt h.le).symm⟩
  obtain ⟨t,a1,rfl⟩ := q ht; obtain ⟨s,a2,rfl⟩ := q hs; obtain ⟨u,a3,rfl⟩ := q u0
  --> a1 : 0 < t;  ht : 0 < t ^ 2;  a2 : 0 < s;  hs : 0 < s ^ 2;  a3 : 0 < u;  u0 : 0 < u ^ 2
  --> p : 0 < u ^ 2 / (t ^ 2 * s ^ 2)
  --> e : ∀ (x : Space), (GG (j + a) m (t ^ 2)) (x + (t ^ 2 * R / u ^ 2) • ee 2) * ((tr (R • ee 2)) (GG (j + b) m (s ^ 2))) (x + (t ^ 2 * R / u ^ 2) • ee 2) = rexp (-(R ^ 2 / u ^ 2)) / √(t ^ 2) ^ (2 * (j + a) + 3) / √(s ^ 2) ^ (2 * (j + b) + 3) * (Y (j + a) m (x + (t ^ 2 * R / u ^ 2) • ee 2) * Y (j + b) m (x + (-1 * s ^ 2 * R / u ^ 2) • ee 2) * ga (u ^ 2 / (t ^ 2 * s ^ 2)) x)
  --> ⊢ E / √(t ^ 2) ^ (2 * (j + a) + 3) / √(s ^ 2) ^ (2 * (j + b) + 3) * ((t ^ 2 * R / u ^ 2) ^ (j + a - j) * tc m.natAbs j (j + a) * ((-1 * s ^ 2 * R / u ^ 2) ^ (j + b - j) * tc m.natAbs j (j + b)) * (gm j / (√(u ^ 2) / (√(t ^ 2) * √(s ^ 2))) ^ (2 * j + 3))) = … * (R ^ (j + a - j + (j + b - j)) * (E / √(u ^ 2) ^ (2 * (j + a + b) + 3)))
  simp only [sqrt_sq,a1.le,a2.le,a3.le,Nat.add_sub_cancel_left,div_pow,mul_pow]; field_simp; /-> ⊢ E * (t ^ 2) ^ a * R ^ a * tc m.natAbs j (j + a) * (s ^ 2) ^ b * R ^ b * tc m.natAbs j (j + b) * gm j * t ^ (2 * j + 3) * s ^ (2 * j + 3) * u ^ (2 * (j + a + b) + 3) = E * t ^ (2 * (j + a) + 3) * s ^ (2 * (j + b) + 3) * (u ^ 2) ^ a * tc m.natAbs j (j + a) * (u ^ 2) ^ b * tc m.natAbs j (j + b) * gm j * u ^ (2 * j + 3) * R ^ (a + b) -/ ring
def Kn : ℕ → Sch →L[ℝ] Sch
  | 0 => .id _ _
  | k+1 => K ∘L Kn k
lemma Jk (k) {t s} (ht : 0<t) (hs : 0<s) (l m n m') (R : ℝ) : ip (GG l m t) (Kn k (tr (R • ee 2) (GG n m' s))) = if m=m' then JJ k m.natAbs l n (t+s) R else 0 := by
  induction k generalizing t with
  --> ⊢ (ip (GG l m t)) ((Kn 0) ((tr (R • ee 2)) (GG n m' s))) = if m = m' then JJ 0 m.natAbs l n (t + s) R else 0
  | zero => exact J0 ht hs ..
  | succ k ih =>
    --> ih : ∀ {t : ℝ}, 0 < t → (ip (GG l m t)) ((Kn k) ((tr (R • ee 2)) (GG n m' s))) = if m = m' then JJ k m.natAbs l n (t + s) R else 0
    --> ⊢ (ip (GG l m t)) ((Kn (k + 1)) ((tr (R • ee 2)) (GG n m' s))) = if m = m' then JJ (k + 1) m.natAbs l n (t + s) R else 0
    apply mul_left_cancel₀ (a:=(-1/4:ℝ)) (by norm_num)
    --> ⊢ -1 / 4 * … = -1 / 4 * …
    rw [Kn,ContinuousLinearMap.comp_apply,K_s]
    --> ⊢ -1 / 4 * (ip (K (GG l m t))) ((Kn k) ((tr (R • ee 2)) (GG n m' s))) = …
    refine (GG_d ht ..).unique (.congr_of_eventuallyEq ?_ ((eventually_gt_nhds ht).mono fun _ => ih))
    --> ⊢ HasDerivAt (fun x => if m = m' then JJ k m.natAbs l n (x + s) R else 0) (-1 / 4 * …) t
    split_ifs
    --> h✝ : m = m'
    --> ⊢ HasDerivAt (fun x => JJ k m.natAbs l n (x + s) R) (-1 / 4 * JJ (k + 1) m.natAbs l n (t + s) R) t
    · refine (HasDerivAt.fun_sum fun j _ => (((hh_d (add_pos ht hs) k _ R).comp_add_const t s).const_mul _).const_mul _).congr_deriv ?_
      --> ⊢ ∑ i ∈ range (min l n + 1), cf m.natAbs i l n * (R ^ (l - i + (n - i)) * (-1 / 4 * hh (k + 1) (l + n - i) (t + s) R)) = -1 / 4 * JJ (k + 1) m.natAbs l n (t + s) R
      rw [JJ,mul_sum]; /-> ⊢ … = ∑ i ∈ range (min l n + 1), -1 / 4 * (cf m.natAbs i l n * (R ^ (l - i + (n - i)) * hh (k + 1) (l + n - i) (t + s) R)) -/ exact sum_congr rfl fun _ _ => by ring
    --> h✝ : ¬m = m'  ⊢ HasDerivAt (fun x => 0) (-1 / 4 * 0) t
    · simpa using hasDerivAt_const t (0:ℝ)
-- radial problem
def mm (l : ℕ) (a b r : ℝ) := (min b (max a r)^(2*l+2)-a^(2*l+2))/(2*l+2)
def ev (l : ℕ) (a b r : ℝ) := mm l a b r/r^(l+1)
abbrev mu : Measure ℝ := volume.restrict (Set.Ioi 0)
def dl (l : ℕ) (a b : ℝ) := (b^(2*l+2)-a^(2*l+2))/(2*l+2)
lemma pw_I (l : ℕ) {b : ℝ} (h : 0<b) : IntegrableOn (fun r : ℝ => (r^(2*l+2))⁻¹) (Set.Ioi b) ∧ ∫ r in Set.Ioi b, (r^(2*l+2))⁻¹ = 1/((2*l+1)*b^(2*l+1)) := by
  have k : -((2*l+2:ℕ):ℝ) < -1 := by push_cast; /-> ⊢ -(2 * ↑l + 2) < -1 -/ linarith [l.cast_nonneg (α:=ℝ)]
  have a := integrableOn_Ioi_rpow_of_lt k h
  --> a : IntegrableOn (fun t => t ^ (-↑(2 * l + 2))) (Set.Ioi b) volume
  have c := integral_Ioi_rpow_of_lt k h
  --> c : ∫ (t : ℝ) in Set.Ioi b, t ^ (-↑(2 * l + 2)) = -b ^ (-↑(2 * l + 2) + 1) / (-↑(2 * l + 2) + 1)
  rw [show -((2*l+2:ℕ):ℝ)+1 = -(2*l+1:ℕ) by push_cast; ring] at c
  --> c : ∫ (t : ℝ) in Set.Ioi b, t ^ (-↑(2 * l + 2)) = -b ^ (-↑(2 * l + 1)) / -↑(2 * l + 1)
  simp only [rpow_neg_natCast,zpow_neg,zpow_natCast] at a c
  --> a : IntegrableOn (fun t => (t ^ (2 * l + 2))⁻¹) (Set.Ioi b) volume
  --> c : ∫ (t : ℝ) in Set.Ioi b, (t ^ (2 * l + 2))⁻¹ = -(b ^ (2 * l + 1))⁻¹ / -↑(2 * l + 1)
  refine ⟨a,c.trans ?_⟩; rw [neg_div_neg_eq]; push_cast; /-> ⊢ (b ^ (2 * l + 1))⁻¹ / (2 * ↑l + 1) = 1 / ((2 * ↑l + 1) * b ^ (2 * l + 1)) -/ field_simp
section
variable (l : ℕ) {a b : ℝ} (ha : 0 ≤ a) (hb : a<b)
include ha hb
lemma ev_0 {r} (h : r ≤ a) : ev l a b r = 0 := by simp [ev,mm,h,hb.le]
lemma ev_1 {r} (h : a ≤ r) (k : r ≤ b) : ev l a b r = dl l a r/r^(l+1) := by simp [ev,mm,h,k,dl]
lemma ev_2 {r} (h : b ≤ r) : ev l a b r = dl l a b/r^(l+1) := by simp [ev,mm,h,dl]
lemma ev_c : Continuous (ev l a b) := by
  rw [continuous_iff_continuousAt]; intro r
  --> r : ℝ  ⊢ ContinuousAt (ev l a b) r
  by_cases h : r=0
  swap; /-> h : ¬r = 0 -/ · unfold ev mm; /-> ⊢ ContinuousAt (fun r => (min b (max a r) ^ (2 * l + 2) - a ^ (2 * l + 2)) / (2 * ↑l + 2) / r ^ (l + 1)) r -/ fun_prop (disch:=positivity)
  --> h : r = 0
  subst h
  --> ⊢ ContinuousAt (ev l a b) 0
  rcases ha.eq_or_lt with rfl|h
  --> ha : 0 ≤ 0;  hb : 0 < b  ⊢ ContinuousAt (ev l 0 b) 0
  · refine ContinuousAt.congr (f:=fun r : ℝ => (max 0 r)^(l+1)/(2*l+2)) (by fun_prop) ((eventually_lt_nhds hb).mono fun r h => ?_)
    --> h : r < b  ⊢ (fun r => max 0 r ^ (l + 1) / (2 * ↑l + 2)) r = ev l 0 b r
    rcases le_or_gt r 0 with k|k
    --> k : r ≤ 0
    · simp [ev_0 l ha hb k,k]
    --> k : 0 < r
    · simp [ev_1 l ha hb k.le h.le,k.le,dl]; field_simp; /-> ⊢ (r ^ (l + 1)) ^ 2 = r ^ (2 * l + 2) -/ ring
  --> h : 0 < a
  · exact continuousAt_const.congr ((eventually_lt_nhds h).mono fun r h => (ev_0 l ha hb h.le).symm)
lemma ev_L : MemLp (ev l a b) 2 mu := by
  have c := ev_c l ha hb
  --> c : Continuous (ev l a b)
  rw [memLp_two_iff_integrable_sq c.aestronglyMeasurable,mu,← Set.Ioc_union_Ioi_eq_Ioi (ha.trans hb.le)]
  --> ⊢ Integrable (fun x => ev l a b x ^ 2) (volume.restrict (Set.Ioc 0 b ∪ Set.Ioi b))
  exact (c.pow 2).integrableOn_Ioc.union (IntegrableOn.congr_fun ((pw_I l (ha.trans_lt hb)).1.const_mul (dl l a b^2)) (fun r h => by simp only [Pi.pow_apply,ev_2 l ha hb (le_of_lt h)]; ring) measurableSet_Ioi)
lemma ev_s {v} (h : MemLp v 2 mu) : ∫ r, ev l a b r*v r ∂mu = (∫ r in a..b, ev l a b r*v r)+dl l a b*∫ r in Set.Ioi b, v r/r^(l+1) := by
  have i : IntegrableOn (fun r => ev l a b r*v r) (Set.Ioi 0) := (ev_L l ha hb).integrable_mul h
  rw [mu,setIntegral_eq_of_subset_of_forall_diff_eq_zero measurableSet_Ioi (Set.Ioi_subset_Ioi ha) (fun r h => by simp [ev_0 l ha hb (not_lt.1 h.2)]),← intervalIntegral.integral_interval_add_Ioi (b:=b) (i.mono_set (Set.Ioi_subset_Ioi ha)) (i.mono_set (Set.Ioi_subset_Ioi (by linarith))),← integral_const_mul]
  --> ⊢ (∫ (x : ℝ) in a..b, ev l a b x * v x) + ∫ (x : ℝ) in Set.Ioi b, ev l a b x * v x ∂volume = … + ∫ (a_1 : ℝ) in Set.Ioi b, dl l a b * (v a_1 / a_1 ^ (l + 1))
  congr 1; /-> ⊢ ∫ (x : ℝ) in Set.Ioi b, ev l a b x * v x ∂volume = ∫ (a_1 : ℝ) in Set.Ioi b, dl l a b * (v a_1 / a_1 ^ (l + 1)) -/ exact setIntegral_congr_fun measurableSet_Ioi fun r h => by rw [ev_2 l ha hb (le_of_lt h)]; /-> r : ℝ;  h : r ∈ Set.Ioi b  ⊢ dl l a b / r ^ (l + 1) * v r = dl l a b * (v r / r ^ (l + 1)) -/ ring
end
lemma q_d (l : ℕ) {f : ℝ → ℝ} {f' r} (d : HasDerivAt f f' r) (h : 0<r) : HasDerivAt (fun r => f r/r^l) (-((l*f r-r*f')/r^(l+1))) r :=
  (d.fun_div (hasDerivAt_pow l r) (by positivity)).congr_deriv (by cases l <;> simp <;> field_simp; /-> ⊢ (f' * r ^ (n✝ + 1) - f r * (↑n✝ + 1) * r ^ n✝) * r ^ (n✝ + 1 + 1) = -((r ^ (n✝ + 1)) ^ 2 * (f r * (↑n✝ + 1) - f' * r)) -/ ring)
lemma dl_d (l a r) : HasDerivAt (dl l a) (r^(2*l+1)) r := (((hasDerivAt_pow _ r).sub_const _).div_const _).congr_deriv (by simp; /-> ⊢ (2 * ↑l + 2) * r ^ (2 * l + 1) / (2 * ↑l + 2) = r ^ (2 * l + 1) -/ field_simp)
lemma ev_f (l : ℕ) {a b : ℝ} (ha : 0 ≤ a) (hb : a<b) {f f' v : ℝ → ℝ} (d : ∀ r, HasDerivAt f (f' r) r) (e : ∀ r, l*f r-r*f' r = v r) (c : Continuous v) (h : MemLp v 2 mu) (z : Filter.Tendsto (fun r => f r/r^l) .atTop (nhds 0)) :
    ∫ r, ev l a b r*v r ∂mu = ∫ r in a..b, r^(l+1)*f r := by
  have b0 := ha.trans_lt hb
  --> b0 : 0 < b
  have fc : Continuous f := continuous_iff_continuousAt.2 fun r => (d r).continuousAt
  have ec := ev_c l ha hb
  --> ec : Continuous (ev l a b)
  have i : IntegrableOn (fun r => v r/r^(l+1)) (Set.Ioi b) := by
    have : MemLp (fun r : ℝ => (r^(l+1))⁻¹) 2 (volume.restrict (Set.Ioi b)) := (memLp_two_iff_integrable_sq (Measurable.aestronglyMeasurable (by fun_prop))).2 ((pw_I l b0).1.congr_fun (fun _ _ => by ring) measurableSet_Ioi)
    exact (h.mono_measure (Measure.restrict_mono (Set.Ioi_subset_Ioi b0.le) le_rfl)).integrable_mul this
  have A := integral_Ioi_of_hasDerivAt_of_tendsto' (f':=fun r => -(v r/r^(l+1))) (fun r hr => e r ▸ q_d l (d r) (b0.trans_le hr)) i.neg z
  --> A : ∫ (x : ℝ) in Set.Ioi b, -(v x / x ^ (l + 1)) = 0 - f b / b ^ l
  have B := intervalIntegral.integral_eq_sub_of_hasDerivAt_of_le (f:=fun r => ev l a b r*r*f r) (f':=fun r => r^(l+1)*f r-ev l a b r*v r) hb.le (by fun_prop) (fun r hr => by
    --> r : ℝ;  hr : r ∈ Set.Ioo a b
    --> ⊢ HasDerivAt (fun r => ev l a b r * r * f r) (r ^ (l + 1) * f r - ev l a b r * v r) r
    have r0 := ha.trans_lt hr.1
    --> r0 : 0 < r
    refine (((dl_d l a r).fun_mul (q_d l (d r) r0)).congr_deriv ?_).congr_of_eventuallyEq (Filter.eventually_of_mem (Ioo_mem_nhds hr.1 hr.2) fun s hs => ?_)
    --> ⊢ r ^ (2 * l + 1) * (f r / r ^ l) + dl l a r * -((↑l * f r - r * f' r) / r ^ (l + 1)) = r ^ (l + 1) * f r - ev l a b r * v r
    · rw [e,ev_1 l ha hb hr.1.le hr.2.le]; field_simp; /-> ⊢ r ^ (2 * l + 1) * f r * r ^ (l + 1) + -(r ^ l * dl l a r * v r) = r ^ l * (f r * (r ^ (l + 1)) ^ 2 - dl l a r * v r) -/ ring
    --> s : ℝ;  hs : s ∈ Set.Ioo a b
    --> ⊢ (fun r => ev l a b r * r * f r) s = (fun i => dl l a i * (f i / i ^ l)) s
    · have := ha.trans_lt hs.1; simp only [ev_1 l ha hb hs.1.le hs.2.le]; field_simp; ring) (Continuous.intervalIntegrable (by fun_prop) _ _)
  --> B : ∫ (y : ℝ) in a..b, y ^ (l + 1) * f y - ev l a b y * v y = ev l a b b * b * f b - ev l a b a * a * f a
  rw [intervalIntegral.integral_sub (Continuous.intervalIntegrable (by fun_prop) _ _) (Continuous.intervalIntegrable (by fun_prop) _ _),ev_0 l ha hb le_rfl,ev_2 l ha hb le_rfl] at B
  --> B : (∫ (x : ℝ) in a..b, x ^ (l + 1) * f x) - ∫ (x : ℝ) in a..b, ev l a b x * v x = dl l a b / b ^ (l + 1) * b * f b - 0 * a * f a
  rw [integral_neg] at A
  --> A : -∫ (a : ℝ) in Set.Ioi b, v a / a ^ (l + 1) = 0 - f b / b ^ l
  rw [ev_s l ha hb h]; /-> ⊢ (∫ (r : ℝ) in a..b, ev l a b r * v r) + dl l a b * ∫ (r : ℝ) in Set.Ioi b, v r / r ^ (l + 1) = … -/ linear_combination (norm := (field_simp; ring)) -B-dl l a b*A
lemma pw_d (l : ℕ) {a r : ℝ} (h : a ≠ 0 → 0<r) : HasDerivAt (fun r : ℝ => a^(2*l+2)/r^(2*l+1)) (-(2*l+1)*a^(2*l+2)/r^(2*l+2)) r := by
  by_cases k : a=0
  --> k : a = 0
  · simpa [k] using hasDerivAt_const r (0:ℝ)
  --> k : ¬a = 0
  have := h k
  --> this : 0 < r
  exact ((hasDerivAt_const r _).fun_div (hasDerivAt_pow _ r) (by positivity)).congr_deriv (by simp; field_simp; /-> ⊢ -((2 * ↑l + 1) * r ^ (2 * l) * r ^ (2 * l + 2)) = (r ^ (2 * l + 1)) ^ 2 * (-1 + -(2 * ↑l)) -/ ring)
lemma pw_e (l : ℕ) (a : ℝ) : a^(2*l+2)/a^(2*l+1) = a := by
  by_cases k : a=0; simp [k]; field_simp; /-> k : ¬a = 0  ⊢ a ^ (2 * l + 2) = a ^ (2 * l + 1) * a -/ ring
lemma ev_t (l : ℕ) {a b : ℝ} (ha : 0 ≤ a) (hb : a<b) {c} (h : b ≤ c) : ∫ r in Set.Ioi c, ev l a b r/r^(l+1) = dl l a b*(1/((2*l+1)*c^(2*l+1))) := by
  rw [← (pw_I l (by linarith)).2,← integral_const_mul]
  --> ⊢ ∫ (r : ℝ) in Set.Ioi c, ev l a b r / r ^ (l + 1) = ∫ (a_1 : ℝ) in Set.Ioi c, dl l a b * (a_1 ^ (2 * l + 2))⁻¹
  exact setIntegral_congr_fun measurableSet_Ioi fun r k => by rw [ev_2 l ha hb (h.trans (le_of_lt k))]; /-> r : ℝ;  k : r ∈ Set.Ioi c  ⊢ dl l a b / r ^ (l + 1) / r ^ (l + 1) = dl l a b * (r ^ (2 * l + 2))⁻¹ -/ ring
lemma ev_off (l : ℕ) {a b c d : ℝ} (ha : 0 ≤ a) (hb : a<b) (hc : b ≤ c) (hd : c<d) : ∫ r, ev l c d r*ev l a b r ∂mu = dl l a b*((d-c)/(2*l+1)) := by
  have c0 : 0<c := by linarith
  have d0 : 0<d := by linarith
  rw [ev_s l c0.le hd (ev_L l ha hb),ev_t l ha hb (by linarith),intervalIntegral.integral_eq_sub_of_hasDerivAt (f:=fun r => dl l a b/(2*l+2)*(r+c^(2*l+2)/r^(2*l+1)/(2*l+1))) _ (((ev_c l c0.le hd).fun_mul (ev_c l ha hb)).intervalIntegrable _ _)]
  --> ⊢ dl l a b / (2 * ↑l + 2) * (d + c ^ (2 * l + 2) / d ^ (2 * l + 1) / (2 * ↑l + 1)) - dl l a b / (2 * ↑l + 2) * (c + c ^ (2 * l + 2) / c ^ (2 * l + 1) / (2 * ↑l + 1)) + dl l c d * (dl l a b * (1 / ((2 * ↑l + 1) * d ^ (2 * l + 1)))) = dl l a b * ((d - c) / (2 * ↑l + 1))
  · generalize dl l a b = u; rw [pw_e,dl]; field_simp; /-> u : ℝ  ⊢ u * (d * d ^ (2 * l + 1) * (2 * ↑l + 1) + c ^ (2 * l + 2) - d ^ (2 * l + 1) * c * (2 * ↑l + 1 + 1) + (d ^ (2 * l + 2) - c ^ (2 * l + 2))) = u * 2 * (↑l + 1) * d ^ (2 * l + 1) * (d - c) -/ ring
  --> ⊢ ∀ x ∈ Set.uIcc c d, HasDerivAt (fun r => dl l a b / (2 * ↑l + 2) * (r + c ^ (2 * l + 2) / r ^ (2 * l + 1) / (2 * ↑l + 1))) (ev l c d x * ev l a b x) x
  intro r h; rw [Set.uIcc_of_le hd.le] at h
  --> r : ℝ;  h : r ∈ Set.Icc c d  ⊢ HasDerivAt … (ev l c d r * ev l a b r) r
  have r0 := c0.trans_le h.1
  --> r0 : 0 < r
  refine (((hasDerivAt_id r).add ((pw_d l fun _ => r0).div_const _)).const_mul _).congr_deriv ?_
  --> ⊢ dl l a b / (2 * ↑l + 2) * (1 + -(2 * ↑l + 1) * c ^ (2 * l + 2) / r ^ (2 * l + 2) / (2 * ↑l + 1)) = ev l c d r * ev l a b r
  rw [ev_1 l c0.le hd h.1 h.2,ev_2 l ha hb (hc.trans h.1)]; generalize dl l a b = u; rw [dl]; field_simp; /-> u : ℝ  ⊢ u * (r ^ (2 * l + 2) + -c ^ (2 * l + 2)) * (r ^ (l + 1)) ^ 2 = u * r ^ (2 * l + 2) * (r ^ (2 * l + 2) - c ^ (2 * l + 2)) -/ ring
def dg (l : ℕ) (a b : ℝ) := ((b^(2*l+3)-a^(2*l+3))/(2*l+3)-a^(2*l+2)*(b-a))/((l+1)*(2*l+1))
lemma ev_dg (l : ℕ) {a b : ℝ} (ha : 0 ≤ a) (hb : a<b) : ∫ r, ev l a b r*ev l a b r ∂mu = dg l a b := by
  have b0 : 0<b := by linarith
  rw [ev_s l ha hb (ev_L l ha hb),ev_t l ha hb le_rfl,intervalIntegral.integral_eq_sub_of_hasDerivAt (f:=fun r => (r^(2*l+3)/(2*l+3)-2*a^(2*l+2)*r-a^(2*l+2)/(2*l+1)*(a^(2*l+2)/r^(2*l+1)))/(2*l+2)^2) _ (((ev_c l ha hb).fun_mul (ev_c l ha hb)).intervalIntegrable _ _)]
  --> ⊢ (b ^ (2 * l + 3) / (2 * ↑l + 3) - 2 * a ^ (2 * l + 2) * b - a ^ (2 * l + 2) / (2 * ↑l + 1) * (a ^ (2 * l + 2) / b ^ (2 * l + 1))) / (2 * ↑l + 2) ^ 2 - (a ^ (2 * l + 3) / (2 * ↑l + 3) - 2 * a ^ (2 * l + 2) * a - a ^ (2 * l + 2) / (2 * ↑l + 1) * (a ^ (2 * l + 2) / a ^ (2 * l + 1))) / (2 * ↑l + 2) ^ 2 + dl l a b * (dl l a b * (1 / ((2 * ↑l + 1) * b ^ (2 * l + 1)))) = dg l a b
  · rw [pw_e,dl,dg]; field_simp; ring
  --> ⊢ ∀ x ∈ Set.uIcc a b, HasDerivAt (fun r => (r ^ (2 * l + 3) / (2 * ↑l + 3) - 2 * a ^ (2 * l + 2) * r - a ^ (2 * l + 2) / (2 * ↑l + 1) * (a ^ (2 * l + 2) / r ^ (2 * l + 1))) / (2 * ↑l + 2) ^ 2) (ev l a b x * ev l a b x) x
  intro r h; rw [Set.uIcc_of_le hb.le] at h
  --> r : ℝ;  h : r ∈ Set.Icc a b  ⊢ HasDerivAt … (ev l a b r * ev l a b r) r
  refine (((((hasDerivAt_pow _ r).div_const _).sub ((hasDerivAt_id r).const_mul _)).sub ((pw_d l fun k => (ha.lt_of_ne' k).trans_le h.1).const_mul _)).div_const _).congr_deriv ?_
  --> ⊢ (↑(2 * l + 3) * r ^ (2 * l + 3 - 1) / (2 * ↑l + 3) - 2 * a ^ (2 * l + 2) * 1 - a ^ (2 * l + 2) / (2 * ↑l + 1) * (-(2 * ↑l + 1) * a ^ (2 * l + 2) / r ^ (2 * l + 2))) / (2 * ↑l + 2) ^ 2 = ev l a b r * ev l a b r
  rw [ev_1 l ha hb h.1 h.2,dl]
  --> ⊢ … = (r ^ (2 * l + 2) - a ^ (2 * l + 2)) / (2 * ↑l + 2) / r ^ (l + 1) * ((r ^ (2 * l + 2) - a ^ (2 * l + 2)) / (2 * ↑l + 2) / r ^ (l + 1))
  by_cases k : r=0
  --> k : r = 0
  · simp [k,show a=0 by linarith [h.1]]
  --> k : ¬r = 0
  simp; field_simp; /-> ⊢ (r ^ (2 * l + 2) * (r ^ (2 * l + 2) - 2 * a ^ (2 * l + 2)) * (2 * ↑l + 1) - (a ^ (2 * l + 2)) ^ 2 * (-1 + -(2 * ↑l))) * (r ^ (l + 1)) ^ 2 = r ^ (2 * l + 2) * (2 * ↑l + 1) * (r ^ (2 * l + 2) - a ^ (2 * l + 2)) ^ 2 -/ ring
macro "cii" : term => `(Continuous.intervalIntegrable (by fun_prop) _ _)
lemma dl_p (l) {a b : ℝ} (ha : 0 ≤ a) (hb : a<b) : 0<dl l a b := div_pos (sub_pos.2 (pow_lt_pow_left₀ hb ha (by omega))) (by positivity)
lemma cellv (l : ℕ) {a b : ℝ} (ha : 0 ≤ a) (hb : a<b) {f f' v : ℝ → ℝ} (d : ∀ r, HasDerivAt f (f' r) r) (e : ∀ r, l*f r-r*f' r = v r) (c : Continuous v) :
    ∫ r in a..b, r*f r^2 ≤ (∫ r in a..b, r^(l+1)*f r)^2/dl l a b+(b-a)^2/(2*b)*∫ r in a..b, v r^2 := by
  have b0 := ha.trans_lt hb
  --> b0 : 0 < b
  have fc : Continuous f := continuous_iff_continuousAt.2 fun r => (d r).continuousAt
  set q := f b/b^l with hq
  set E := ∫ r in a..b, v r^2
  --> ⊢ ∫ (r : ℝ) in a..b, r * f r ^ 2 ≤ … + (b - a) ^ 2 / (2 * b) * E
  have A (r) (h : r ∈ Set.Ioo a b) : r*f r^2-2*q*(r^(l+1)*f r)+q^2*r^(2*l+1) ≤ E/b*(b-r) := by
    have r0 := ha.trans_lt h.1
    --> r0 : 0 < r
    have br := sub_pos.2 h.2
    --> br : 0 < b - r
    obtain ⟨u,hu⟩ : ∃ u, u = (f r-q*r^l)*r*b/(b-r) := ⟨_,rfl⟩
    have D (s) (hs : r ≤ s) := (((q_d l (d s) (r0.trans_le hs)).const_mul (-2*u*r^l)).fun_add ((hasDerivAt_inv (r0.trans_le hs).ne').const_mul (u^2)))
    --> D : ∀ (s : ℝ), r ≤ s → HasDerivAt (fun i => -2 * u * r ^ l * (f i / i ^ l) + u ^ 2 * i⁻¹) (-2 * u * r ^ l * -((↑l * f s - s * f' s) / s ^ (l + 1)) + u ^ 2 * -(s ^ 2)⁻¹) s
    have := intervalIntegral.sub_le_integral_of_hasDeriv_right_of_le (φ:=fun r => v r^2) h.2.le (fun s hs => (D s hs.1).continuousAt.continuousWithinAt) (fun s hs => (D s hs.1.le).hasDerivWithinAt) (c.pow 2).integrableOn_Icc (fun s hs => by
      --> s : ℝ;  hs : s ∈ Set.Ioo r b
      --> ⊢ -2 * u * r ^ l * -((↑l * f s - s * f' s) / s ^ (l + 1)) + u ^ 2 * -(s ^ 2)⁻¹ ≤ v s ^ 2
      have s0 := r0.trans hs.1
      --> s0 : 0 < s
      have : (r^l/s^l)^2 ≤ 1 := pow_le_one₀ (by positivity) ((div_le_one (by positivity)).2 (by gcongr; /-> ⊢ r ≤ s -/ exact hs.1.le))
      rw [e]; /-> ⊢ -2 * u * r ^ l * -(v s / s ^ (l + 1)) + u ^ 2 * -(s ^ 2)⁻¹ ≤ v s ^ 2 -/ linear_combination sq_nonneg (v s-u/s*(r^l/s^l))+(u/s)^2*this)
    --> this : -2 * u * r ^ l * (f b / b ^ l) + u ^ 2 * b⁻¹ - (-2 * u * r ^ l * (f r / r ^ l) + u ^ 2 * r⁻¹) ≤ ∫ (y : ℝ) in r..b, v y ^ 2
    have k : _ ≤ E := this.trans (intervalIntegral.integral_mono_interval h.1.le h.2.le le_rfl (.of_forall fun _ => sq_nonneg _) cii)
    --> k : -2 * u * r ^ l * (f b / b ^ l) + u ^ 2 * b⁻¹ - (-2 * u * r ^ l * (f r / r ^ l) + u ^ 2 * r⁻¹) ≤ E
    refine le_trans (le_of_eq ?_) (mul_le_mul_of_nonneg_right (div_le_div_of_nonneg_right k b0.le) br.le)
    --> ⊢ … = (-2 * u * r ^ l * (f b / b ^ l) + u ^ 2 * b⁻¹ - (-2 * u * r ^ l * (f r / r ^ l) + u ^ 2 * r⁻¹)) / b * (b - r)
    rw [← hq,hu]; clear_value q; field_simp; /-> ⊢ (f r * (r * f r - 2 * q * r ^ (l + 1)) + q ^ 2 * r ^ (2 * l + 1)) * (b - r) = r * (f r - q * r ^ l) * (-(2 * q * r ^ l * (b - r)) + r * (f r - q * r ^ l) - (-(f r * 2 * (b - r)) + (f r - q * r ^ l) * b)) -/ ring
  have B := intervalIntegral.integral_mono_on_of_le_Ioo (μ:=volume) hb.le cii cii A
  --> B : ∫ (u : ℝ) in a..b, u * f u ^ 2 - 2 * q * (u ^ (l + 1) * f u) + q ^ 2 * u ^ (2 * l + 1) ≤ ∫ (u : ℝ) in a..b, E / b * (b - u)
  rw [intervalIntegral.integral_add cii cii,intervalIntegral.integral_sub cii cii] at B
  --> B : ((∫ (x : ℝ) in a..b, x * f x ^ 2) - ∫ (x : ℝ) in a..b, 2 * q * (x ^ (l + 1) * f x)) + ∫ (x : ℝ) in a..b, q ^ 2 * x ^ (2 * l + 1) ≤ ∫ (u : ℝ) in a..b, E / b * (b - u)
  simp only [intervalIntegral.integral_const_mul] at B
  --> B : ((∫ (x : ℝ) in a..b, x * f x ^ 2) - 2 * q * ∫ (x : ℝ) in a..b, x ^ (l + 1) * f x) + q ^ 2 * ∫ (x : ℝ) in a..b, x ^ (2 * l + 1) ≤ E / b * ∫ (x : ℝ) in a..b, b - x
  rw [intervalIntegral.integral_sub cii cii,intervalIntegral.integral_eq_sub_of_hasDerivAt (fun r _ => dl_d l a r) cii,show dl l a a = 0 by simp [dl]] at B
  --> B : … + q ^ 2 * (dl l a b - 0) ≤ E / b * ((∫ (x : ℝ) in a..b, b) - ∫ (x : ℝ) in a..b, x)
  simp at B
  --> B : … + q ^ 2 * dl l a b ≤ E / b * ((b - a) * b - (b ^ 2 - a ^ 2) / 2)
  generalize ∫ r in a..b, r^(l+1)*f r = w at *
  --> w : ℝ
  --> B : (∫ (x : ℝ) in a..b, x * f x ^ 2) - 2 * q * w + q ^ 2 * dl l a b ≤ E / b * ((b - a) * b - (b ^ 2 - a ^ 2) / 2)
  --> ⊢ ∫ (r : ℝ) in a..b, r * f r ^ 2 ≤ w ^ 2 / dl l a b + (b - a) ^ 2 / (2 * b) * E
  have p := dl_p l ha hb
  --> p : 0 < dl l a b
  have : 2*q*w-q^2*dl l a b ≤ w^2/dl l a b := by rw [le_div_iff₀ p]; /-> ⊢ (2 * q * w - q ^ 2 * dl l a b) * dl l a b ≤ w ^ 2 -/ nlinarith [sq_nonneg (w-q*dl l a b)]
  linear_combination B+this
lemma hh_r {t} (h : 0<t) (n r) : HasDerivAt (hh 0 n t) (-2*r*hh 0 (n+1) t r) r :=
  (((hasDerivAt_pow 2 r).div_const t).fun_neg.exp.div_const _).congr_deriv (by rw [hh_s h,hh]; simp; /-> ⊢ -(rexp (-(r ^ 2 / t)) * (2 * r / t)) / √t ^ (2 * n + 3) = -(2 * r * (rexp (-(r ^ 2 / t)) / √t ^ (2 * n + 3) / t)) -/ ring)
def vg (l : ℕ) (t r : ℝ) := 2*r^(l+2)*hh 0 (l+1) t r
@[fun_prop] lemma vg_c (l t) : Continuous (vg l t) := by unfold vg; /-> ⊢ Continuous fun r => 2 * r ^ (l + 2) * hh 0 (l + 1) t r -/ fun_prop
lemma vg_m (l t s r) : vg l t r*vg l s r = 4/(√t*√s)^(2*l+5)*(r^(2*(l+1)+2)*exp (-(1/t+1/s)*r^2)) := by
  rw [show -(1/t+1/s)*r^2 = -(r^2/t)+ -(r^2/s) by ring,exp_add]; simp only [vg,hh]; /-> ⊢ 2 * r ^ (l + 2) * (rexp (-(r ^ 2 / t)) / √t ^ (2 * (l + 1) + 3)) * (2 * r ^ (l + 2) * (rexp (-(r ^ 2 / s)) / √s ^ (2 * (l + 1) + 3))) = 4 / (√t * √s) ^ (2 * l + 5) * (r ^ (2 * (l + 1) + 2) * (rexp (-(r ^ 2 / t)) * rexp (-(r ^ 2 / s)))) -/ ring
lemma vg_L {t} (h : 0<t) (l) : MemLp (vg l t) 2 mu := by
  rw [memLp_two_iff_integrable_sq (vg_c l t).aestronglyMeasurable]; simp only [sq,vg_m]; simp only [← sq]
  --> ⊢ Integrable (fun x => 4 / (√t ^ 2) ^ (2 * l + 5) * (x ^ (2 * (l + 1) + 2) * rexp (-(1 / t + 1 / t) * x ^ 2))) mu
  exact ((momI (by positivity) _).const_mul _).restrict
lemma vg_i {t s} (h : 0<t) (k : 0<s) (l) : ∫ r, vg l t r*vg l s r ∂mu = 4*gm (l+1)/√(t+s)^(2*l+5) := by
  simp only [vg_m,integral_const_mul]
  --> ⊢ 4 / (√t * √s) ^ (2 * l + 5) * ∫ (a : ℝ), a ^ (2 * (l + 1) + 2) * rexp (-(1 / t + 1 / s) * a ^ 2) ∂mu = …
  rw [mom (by positivity),show 1/t+1/s = (t+s)/(t*s) by field_simp; ring,sqrt_div (by positivity),sqrt_mul h.le,div_pow,show 2*(l+1)+3 = 2*l+5 by ring]; /-> ⊢ 4 / (√t * √s) ^ (2 * l + 5) * (gm (l + 1) / (√(t + s) ^ (2 * l + 5) / (√t * √s) ^ (2 * l + 5))) = … -/ field_simp
def ig : ℕ → ℝ → ℝ → ℝ
  | 0,t,r => exp (-(r^2/t))/(2*√t)
  | l+1,t,r => (l+1)*ig l t r+(r^2/t)^(l+1)*exp (-(r^2/t))/(2*√t)
lemma ig_d {t} (h : 0<t) (l r) : HasDerivAt (ig l t) (-(r^(l+1)*(r^l*hh 0 l t r))) r := by
  have a := (hasDerivAt_pow 2 r).div_const t
  --> a : HasDerivAt (fun x => x ^ 2 / t) (↑2 * r ^ (2 - 1) / t) r
  obtain ⟨s,s0,rfl⟩ : ∃ s, 0<s ∧ t=s^2 := ⟨√t,by positivity,(sq_sqrt h.le).symm⟩
  --> ⊢ HasDerivAt (ig l (s ^ 2)) (-(r ^ (l + 1) * (r ^ l * hh 0 l (s ^ 2) r))) r
  induction l with
  --> ⊢ HasDerivAt (ig 0 (s ^ 2)) (-(r ^ (0 + 1) * (r ^ 0 * hh 0 0 (s ^ 2) r))) r
  | zero => exact (a.fun_neg.exp.div_const _).congr_deriv (by simp [hh,sqrt_sq s0.le]; /-> ⊢ -(rexp (-(r ^ 2 / s ^ 2)) * (2 * r / s ^ 2)) / (2 * s) = -(r * (rexp (-(r ^ 2 / s ^ 2)) / s ^ 3)) -/ field_simp)
  --> ih : HasDerivAt (ig l (s ^ 2)) (-(r ^ (l + 1) * (r ^ l * hh 0 l (s ^ 2) r))) r
  --> ⊢ HasDerivAt (ig (l + 1) (s ^ 2)) (-(r ^ (l + 1 + 1) * (r ^ (l + 1) * hh 0 (l + 1) (s ^ 2) r))) r
  | succ l ih => exact ((ih.const_mul _).add (((a.fun_pow (l+1)).fun_mul a.fun_neg.exp).div_const _)).congr_deriv (by simp [hh,sqrt_sq s0.le,div_pow]; field_simp; /-> ⊢ (-((↑l + 1) * r ^ (l + 1) * r ^ l * s ^ 3 * (s ^ 2) ^ l * (s ^ 2) ^ (l + 1)) + r * s ^ (2 * l + 3) * ((↑l + 1) * (r ^ 2) ^ l * (s ^ 2) ^ (l + 1) + -((s ^ 2) ^ l * (r ^ 2) ^ (l + 1)))) * s ^ (2 * (l + 1) + 3) = -(r ^ (l + 1) * s ^ 3 * s ^ (2 * l + 3) * (s ^ 2) ^ l * (s ^ 2) ^ (l + 1) * r ^ (l + 1 + 1)) -/ ring)
lemma ev_vg (l : ℕ) {a b t : ℝ} (ha : 0 ≤ a) (hb : a<b) (h : 0<t) : ∫ r, ev l a b r*vg l t r ∂mu = ig l t a-ig l t b := by
  rw [ev_f l ha hb (fun r => (hasDerivAt_pow l r).fun_mul (hh_r h l r)) (fun r => by cases l <;> simp [vg] <;> ring) (vg_c l t) (vg_L h l)]
  --> ⊢ ∫ (r : ℝ) in a..b, r ^ (l + 1) * (r ^ l * hh 0 l t r) = ig l t a - ig l t b
  · have := intervalIntegral.integral_eq_sub_of_hasDerivAt (a:=a) (b:=b) (fun r _ => ig_d h l r) cii
    --> this : ∫ (y : ℝ) in a..b, -(y ^ (l + 1) * (y ^ l * hh 0 l t y)) = ig l t b - ig l t a
    rw [intervalIntegral.integral_neg] at this; /-> this : -∫ (x : ℝ) in a..b, x ^ (l + 1) * (x ^ l * hh 0 l t x) = ig l t b - ig l t a -/ linarith
  --> ⊢ Filter.Tendsto (fun r => r ^ l * hh 0 l t r / r ^ l) Filter.atTop (nhds 0)
  have := (tendsto_exp_neg_atTop_nhds_zero.comp ((Filter.tendsto_pow_atTop two_ne_zero).atTop_div_const h)).div_const (√t^(2*l+3))
  --> this : Filter.Tendsto (fun a => ((fun x => rexp (-x)) ∘ fun x => x ^ 2 / t) a / √t ^ (2 * l + 3)) Filter.atTop (nhds (0 / √t ^ (2 * l + 3)))
  rw [zero_div] at this
  --> this : Filter.Tendsto … Filter.atTop (nhds 0)
  exact this.congr' ((Filter.eventually_gt_atTop 0).mono fun r h => by simp [hh,h.ne'])
-- partial waves
def Ev (f : ℝ → ℝ) := Continuous f ∧ ∀ᶠ r in Filter.atTop, f r = 0
lemma Ev.I {f} (h : Ev f) : Integrable f mu := by
  obtain ⟨b,k⟩ := Filter.eventually_atTop.1 h.2
  --> b : ℝ;  k : ∀ (b_1 : ℝ), b ≤ b_1 → f b_1 = 0
  exact (h.1.integrableOn_Ioc (a:=0) (b:=b)).of_forall_diff_eq_zero measurableSet_Ioi fun r h => k r (by simp at h; /-> r : ℝ;  h : 0 < r ∧ b < r  ⊢ b ≤ r -/ exact h.2.le)
lemma Ev.mul {f g} (h : Ev f) (c : Continuous g) : Ev fun r => g r*f r := ⟨c.mul h.1,h.2.mono fun r h => by simp [h]⟩
lemma Ev.sq {f} (h : Ev f) : Ev fun r => f r^2 := ⟨h.1.pow 2,h.2.mono fun r h => by simp [h]⟩
lemma Ev.L {f} (h : Ev f) : MemLp f 2 mu := (memLp_two_iff_integrable_sq h.1.aestronglyMeasurable).2 h.sq.I
lemma Ev.ibp {f g k} (h : Ev f) (z : f 0 = 0) (a : Integrable g mu) (b : Integrable k mu) (d : ∀ r, HasDerivAt f (g r-k r) r) : ∫ r, g r ∂mu = ∫ r, k r ∂mu := by
  rw [← sub_eq_zero,← integral_sub a b,integral_Ioi_of_hasDerivAt_of_tendsto' (fun r _ => d r) (a.sub b) (tendsto_const_nhds.congr' (Filter.EventuallyEq.symm h.2)),z,sub_self]
def pw (ψ : Sch) (p : Ix) (r : ℝ) := co (fun x => ψ (r • x)) p
def pw' (ψ : Sch) (p : Ix) (r : ℝ) := co (fun x => fderiv ℝ ψ (r • x) x) p
def pv (ψ : Sch) (p : Ix) (r : ℝ) := p.1*pw ψ p r-r*pw' ψ p r
@[fun_prop] lemma fd_c (ψ : Sch) : Continuous (fderiv ℝ ψ) := (ψ.smooth 1).continuous_fderiv (by simp)
lemma fd_c2 (ψ : Sch) : Continuous fun p : ℝ × Space => fderiv ℝ ψ (p.1 • p.2) p.2 := ((fd_c ψ).comp continuous_smul).clm_apply continuous_snd
lemma pw_D (ψ p r) : HasDerivAt (pw ψ p) (pw' ψ p r) r :=
  si_d (F:=fun r x => ψ (r • x)*Y p.1 p.2 x) (G:=fun r x => fderiv ℝ ψ (r • x) x*Y p.1 p.2 x) (by fun_prop) ((fd_c2 ψ).mul (by fun_prop)) (fun t x => .mul_const (by simpa [Function.comp_def] using ψ.differentiableAt.hasFDerivAt.comp_hasDerivAt t ((hasDerivAt_id t).smul_const x)) _) r
lemma cs_ev {F} [Zero F] {f : Space → F} (h : HasCompactSupport f) : ∀ᶠ r : ℝ in Filter.atTop, ∀ x : Sp, f (r • x.1) = 0 := by
  obtain ⟨R,_,k⟩ := h.exists_pos_le_norm
  --> R : ℝ;  left✝ : 0 < R;  k : ∀ (x : Space), R ≤ ‖x‖ → f x = 0
  exact (Filter.eventually_ge_atTop R).mono fun r h x => k _ (by simpa [norm_smul] using h.trans (le_abs_self r))
section
variable {ψ : Sch} (h : HasCompactSupport ψ)
include h
lemma pw_E (p) : Ev (pw ψ p) := ⟨si_c (F:=fun r x => ψ (r • x)*Y p.1 p.2 x) (by fun_prop),(cs_ev h).mono fun r h => by simp [pw,co,sp,si,h]⟩
lemma pw'_E (p) : Ev (pw' ψ p) := ⟨si_c (F:=fun r x => fderiv ℝ ψ (r • x) x*Y p.1 p.2 x) ((fd_c2 ψ).mul (by fun_prop)),(cs_ev (h.fderiv ℝ)).mono fun r h => by simp [pw',co,sp,si,h]⟩
lemma pv_E (p) : Ev (pv ψ p) := ⟨(continuous_const.mul (pw_E h p).1).sub (continuous_id.mul (pw'_E h p).1),((pw_E h p).2.and (pw'_E h p).2).mono fun r h => by simp [pv,h]⟩
lemma vg_pv {t} (ht : 0<t) (l m) : ∫ r, vg l t r*pv ψ (l,m) r ∂mu = ip (K (GG l m t)) ψ := by
  obtain ⟨a,b⟩ := polar (sI (K (GG l m t)) ψ)
  --> a : IntegrableOn (fun r => r ^ 2 * si fun x => (K (GG l m t)) (r • x) * ψ (r • x)) (Set.Ioi 0) volume
  --> b : ∫ (x : Space), (K (GG l m t)) x * ψ x = ∫ (r : ℝ) in Set.Ioi 0, r ^ 2 * si fun x => (K (GG l m t)) (r • x) * ψ (r • x)
  rw [ip_def,b,eq_comm]
  --> ⊢ (∫ (r : ℝ) in Set.Ioi 0, r ^ 2 * si fun x => (K (GG l m t)) (r • x) * ψ (r • x)) = …
  refine ((pw_E h (l,m)).mul (g:=fun r => 2*r^(l+3)*hh 0 (l+1) t r) (by fun_prop)).ibp (by simp) a ((pv_E h _).mul (vg_c l t)).I fun r => ?_
  --> r : ℝ
  --> ⊢ HasDerivAt (fun r => 2 * r ^ (l + 3) * hh 0 (l + 1) t r * pw ψ (l, m) r) ((r ^ 2 * …) - vg l t r * pv ψ (l, m) r) r
  refine ((((hasDerivAt_pow _ r).const_mul 2).fun_mul (hh_r ht _ r)).fun_mul (pw_D ..)).congr_deriv ?_
  --> ⊢ (2 * (↑(l + 3) * r ^ (l + 3 - 1)) * hh 0 (l + 1) t r + 2 * r ^ (l + 3) * (-2 * r * hh 0 (l + 1 + 1) t r)) * pw ψ (l, m) r + 2 * r ^ (l + 3) * hh 0 (l + 1) t r * pw' ψ (l, m) r = … - vg l t r * pv ψ (l, m) r
  rw [si_congr (g:=fun x => hh 1 l t r*r^l*(ψ (r • x)*Y l m x)),si_mul]
  --> ⊢ … = r ^ 2 * (hh 1 l t r * r ^ l * si fun x => ψ (r • x) * Y l m x) - vg l t r * pv ψ (l, m) r
  · change _ = _*(_*pw ψ (l,m) r)-_
    --> ⊢ … = r ^ 2 * (hh 1 l t r * r ^ l * pw ψ (l, m) r) - vg l t r * pv ψ (l, m) r
    rw [hh.eq_2,vg,pv]; simp; /-> ⊢ (2 * ((↑l + 3) * r ^ (l + 2)) * hh 0 (l + 1) t r + -(2 * r ^ (l + 3) * (2 * r * hh 0 (l + 1 + 1) t r))) * pw ψ (l, m) r + … = r ^ 2 * (((4 * ↑l + 6) * hh 0 (l + 1) t r - 4 * r ^ 2 * hh 0 (l + 2) t r) * r ^ l * pw ψ (l, m) r) - 2 * r ^ (l + 2) * hh 0 (l + 1) t r * (↑l * pw ψ (l, m) r - r * pw' ψ (l, m) r) -/ ring
  --> ⊢ ∀ (x : Space), ‖x‖ = 1 → (K (GG l m t)) (r • x) * ψ (r • x) = hh 1 l t r * r ^ l * (ψ (r • x) * Y l m x)
  intro x h; simp [KG_ap ht,Y_h,norm_smul,h,hh]; /-> x : Space;  h : ‖x‖ = 1  ⊢ ((4 * ↑l + 6) * (rexp (-(r ^ 2 / t)) / √t ^ (2 * (l + 1) + 3)) - 4 * r ^ 2 * (rexp (-(r ^ 2 / t)) / √t ^ (2 * (l + 2) + 3))) * (r ^ l * Y l m x) * ψ (r • x) = ((4 * ↑l + 6) * (rexp (-(r ^ 2 / t)) / √t ^ (2 * (l + 1) + 3)) - 4 * r ^ 2 * (rexp (-(r ^ 2 / t)) / √t ^ (2 * (l + 2) + 3))) * r ^ l * (ψ (r • x) * Y l m x) -/ ring
lemma waves (L : ℕ) (L0 : 0<L) (L1 : L≤19) {V : ℝ → ℝ} {ε : ℝ} (e0 : 0 ≤ ε) (hV : ∀ r, 0<r → r^2*V r ≤ ε*(L*(L+1)))
    (i : Integrable fun x => V ‖x‖*ψ x^2) (j : ∀ p, Integrable (fun r => r^2*V r*pw ψ p r^2) mu) :
    ∫ x, V ‖x‖*ψ x^2 ≤ ε*ip (K ψ) ψ+∑ p ∈ range L ×ˢ Ms, ((∫ r, r^2*V r*pw ψ p r^2 ∂mu)-ε*∫ r, pv ψ p r^2 ∂mu) := by
  have k (p : Ix) : Integrable (fun r => r^2*pw' ψ p r^2+p.1*(p.1+1)*pw ψ p r^2) mu := ((pw'_E h p).sq.mul (continuous_pow 2)).I.add ((pw_E h p).sq.I.const_mul _)
  have e (p) := ((pw_E h p).sq.mul (g:=fun r => p.1*r) (by fun_prop)).ibp (by simp) (k p) (pv_E h p).sq.I fun r =>
    (((hasDerivAt_id' r).const_mul _).fun_mul ((pw_D ..).fun_pow 2)).congr_deriv (by simp [pv]; /-> p : Ix;  r : ℝ  ⊢ ↑p.1 * pw ψ p r ^ 2 + ↑p.1 * r * (2 * pw ψ p r * pw' ψ p r) = r ^ 2 * pw' ψ p r ^ 2 + ↑p.1 * (↑p.1 + 1) * pw ψ p r ^ 2 - (↑p.1 * pw ψ p r - r * pw' ψ p r) ^ 2 -/ ring)
  --> e : ∀ (p : Ix), ∫ (r : ℝ), r ^ 2 * pw' ψ p r ^ 2 + ↑p.1 * (↑p.1 + 1) * pw ψ p r ^ 2 ∂mu = ∫ (r : ℝ), pv ψ p r ^ 2 ∂mu
  obtain ⟨a,b⟩ := polar i
  --> a : IntegrableOn (fun r => r ^ 2 * si fun x => V ‖r • x‖ * ψ (r • x) ^ 2) (Set.Ioi 0) volume
  --> b : ∫ (x : Space), V ‖x‖ * ψ x ^ 2 = ∫ (r : ℝ) in Set.Ioi 0, r ^ 2 * si fun x => V ‖r • x‖ * ψ (r • x) ^ 2
  obtain ⟨c,d⟩ := polar (integrable_finset_sum univ fun k _ => sI (dd (ee k) ψ) (dd (ee k) ψ))
  --> c : IntegrableOn (fun r => r ^ 2 * si fun x => ∑ i, ((dd (ee i)) ψ) (r • x) * ((dd (ee i)) ψ) (r • x)) (Set.Ioi 0) volume
  --> d : ∫ (x : Space), ∑ i, ((dd (ee i)) ψ) x * ((dd (ee i)) ψ) x = ∫ (r : ℝ) in Set.Ioi 0, r ^ 2 * si fun x => ∑ i, ((dd (ee i)) ψ) (r • x) * ((dd (ee i)) ψ) (r • x)
  rw [integral_finset_sum _ fun _ _ => sI _ _] at d
  --> d : ∑ i, ∫ (a : Space), ((dd (ee i)) ψ) a * ((dd (ee i)) ψ) a = …
  have u p := (j p).sub' ((k p).const_mul ε)
  --> u : ∀ (p : Ix), Integrable (fun a => a ^ 2 * V a * pw ψ p a ^ 2 - ε * (a ^ 2 * pw' ψ p a ^ 2 + ↑p.1 * (↑p.1 + 1) * pw ψ p a ^ 2)) mu
  simp only [ip_K]
  --> ⊢ ∫ (x : Space), V ‖x‖ * ψ x ^ 2 ≤ ε * ∑ k, (ip ((dd (ee k)) ψ)) ((dd (ee k)) ψ) + …
  simp only [ip_def,b,d,← e,← integral_const_mul,← integral_sub (j _) ((k _).const_mul ε)]
  --> ⊢ (∫ (r : ℝ) in Set.Ioi 0, r ^ 2 * si fun x => V ‖r • x‖ * ψ (r • x) ^ 2) ≤ (∫ (a : ℝ) in Set.Ioi 0, ε * (a ^ 2 * si fun x => ∑ i, ((dd (ee i)) ψ) (a • x) * ((dd (ee i)) ψ) (a • x))) + ∑ x ∈ range L ×ˢ Ms, ∫ (a : ℝ), a ^ 2 * V a * pw ψ x a ^ 2 - ε * (a ^ 2 * pw' ψ x a ^ 2 + ↑x.1 * (↑x.1 + 1) * pw ψ x a ^ 2) ∂mu
  rw [← integral_finset_sum _ fun p _ => u p,← integral_add (c.const_mul ε) (integrable_finset_sum _ fun p _ => u p)]
  --> ⊢ … ≤ ∫ (a : ℝ) in Set.Ioi 0, … + ∑ i ∈ range L ×ˢ Ms, (a ^ 2 * V a * pw ψ i a ^ 2 - ε * (a ^ 2 * pw' ψ i a ^ 2 + ↑i.1 * (↑i.1 + 1) * pw ψ i a ^ 2))
  refine setIntegral_mono_on a ((c.const_mul ε).add (integrable_finset_sum _ fun p _ => u p)) measurableSet_Ioi fun r (r0 : 0<r) => ?_
  --> r : ℝ;  r0 : 0 < r
  --> ⊢ (r ^ 2 * …) ≤ ε * (r ^ 2 * si fun x => ∑ i, ((dd (ee i)) ψ) (r • x) * ((dd (ee i)) ψ) (r • x)) + ∑ i ∈ range L ×ˢ Ms, (r ^ 2 * V r * pw ψ i r ^ 2 - ε * (r ^ 2 * pw' ψ i r ^ 2 + ↑i.1 * (↑i.1 + 1) * pw ψ i r ^ 2))
  have cd : ContDiff ℝ 1 fun x => ψ (r • x) := (ψ.smooth 1).comp (contDiff_const_smul r)
  have c2 : Continuous fun x => fderiv ℝ ψ (r • x) x := (fd_c2 ψ).comp (continuous_const.prodMk continuous_id)
  have P := poin L L0 L1 cd
  --> P : ↑L * (↑L + 1) * ((sp (fun x => ψ (r • x)) fun x => ψ (r • x)) - ∑ p ∈ range L ×ˢ Ms, co (fun x => ψ (r • x)) p ^ 2) ≤ (EE (fun x => ψ (r • x)) fun x => ψ (r • x)) - ∑ p ∈ range L ×ˢ Ms, ↑p.1 * (↑p.1 + 1) * co (fun x => ψ (r • x)) p ^ 2
  have B := sub_nonneg.2 (bes (range L ×ˢ Ms) cd.continuous)
  --> B : 0 ≤ (sp (fun x => ψ (r • x)) fun x => ψ (r • x)) - ∑ p ∈ range L ×ˢ Ms, co (fun x => ψ (r • x)) p ^ 2
  have B' := bes (range L ×ˢ Ms) c2
  --> B' : ∑ p ∈ range L ×ˢ Ms, co (fun x => (fderiv ℝ (⇑ψ) (r • x)) x) p ^ 2 ≤ sp (fun x => (fderiv ℝ (⇑ψ) (r • x)) x) fun x => (fderiv ℝ (⇑ψ) (r • x)) x
  have E : r^2*si (fun x => ∑ k, dd (ee k) ψ (r • x)*dd (ee k) ψ (r • x))-r^2*sp (fun x => fderiv ℝ ψ (r • x) x) (fun x => fderiv ℝ ψ (r • x) x) = EE (fun x => ψ (r • x)) (fun x => ψ (r • x)) := by
    rw [sp,← si_mul,← si_mul,← si_sub (by fun_prop) (continuous_const.fun_mul (c2.fun_mul c2))]
    --> ⊢ (si fun x => r ^ 2 * … - r ^ 2 * ((fderiv ℝ (⇑ψ) (r • x)) x * (fderiv ℝ (⇑ψ) (r • x)) x)) = …
    refine si_congr fun x h => ?_
    --> x : Space;  h : ‖x‖ = 1  ⊢ … = ∑ k, LL k (fun x => ψ (r • x)) x * LL k (fun x => ψ (r • x)) x
    rw [lagr,fderiv_comp_smul]; simp [h,dd_ap,Fin.sum_univ_three]; ring
  rw [si_congr (g:=fun x => V r*(ψ (r • x)*ψ (r • x))) fun x h => by simp [norm_smul,h,abs_of_pos r0,sq],si_mul,← sp]
  --> ⊢ r ^ 2 * (V r * sp (fun x => ψ (r • x)) fun x => ψ (r • x)) ≤ …
  simp only [sum_sub_distrib,← mul_sum,sum_add_distrib,pw,pw']
  --> ⊢ … ≤ … + (r ^ 2 * V r * ∑ i ∈ range L ×ˢ Ms, co (fun x => ψ (r • x)) i ^ 2 - ε * (r ^ 2 * ∑ i ∈ range L ×ˢ Ms, co (fun x => (fderiv ℝ (⇑ψ) (r • x)) x) i ^ 2 + ∑ x ∈ range L ×ˢ Ms, ↑x.1 * (↑x.1 + 1) * co (fun x => ψ (r • x)) x ^ 2))
  linear_combination ε*P+ε*r^2*B'-ε*E+mul_le_mul_of_nonneg_right (hV r r0) B
end
structure FU : Prop where
  fuw : (∀ «p» : ℕ, «p» < (Numerics.«un») → ((0 : ℝ) < (Numerics.«uw» «p»)))
  fuN : (∀ «a» : ℕ, «a» < (25 : ℕ) → ((0 : ℝ) < (Numerics.«uN» «a»)))
structure FL : Prop where
  ftt : (∀ «a» : ℕ, «a» < Numerics.«ne» → ((0 : ℝ) < (Numerics.«tt» «a»)))
  fat : (∀ «t» : ℕ, «t» < (3 : ℕ) → (((0 : ℕ) < (Numerics.«nl» «t»)) ∧ (((Numerics.«nl» «t») ≤ (18 : ℕ)) ∧ (((0 : ℝ) < (Numerics.«ep» «t»)) ∧ (((0 : ℝ) < (Numerics.«eq» «t»)) ∧ ((Numerics.«rr» «t» … (the rest restates the numerics in Lean)
open Numerics
def qf (n k : ℕ) (M : ℕ → ℕ → ℝ) (x y : ℕ → ℝ) := ∑ i ∈ range n, ∑ j ∈ range k, x i*M i j*y j
lemma qf_add (n k A B x y) : qf n k (fun i j => A i j+B i j) x y = qf n k A x y+qf n k B x y := by simp [qf,mul_add,add_mul,sum_add_distrib]
lemma qf_sub (n k A B x y) : qf n k (fun i j => A i j-B i j) x y = qf n k A x y-qf n k B x y := by simp [qf,mul_sub,sub_mul]
lemma qf_mul (n k A x y) (c : ℝ) : qf n k (fun i j => c*A i j) x y = c*qf n k A x y := by simp only [qf,mul_sum]; congr! 2; ring
lemma qf_dg (n x) (d : ℕ → ℝ) : qf n n (fun i j => if i=j then d i else 0) x x = ∑ i ∈ range n, d i*x i^2 := sum_congr rfl fun i h => by simp [h]; ring
lemma qf_cg {n k A B} (h : ∀ i<n, ∀ j<k, A i j = B i j) (x y) : qf n k A x y = qf n k B x y := sum_congr rfl fun i a => sum_congr rfl fun j b => by rw [h i (mem_range.1 a) j (mem_range.1 b)]
lemma qf_zz (n r x) (z : ℕ → ℕ → ℝ) : qf n n (fun i j => ∑ k ∈ range r, z k i*z k j) x x = ∑ k ∈ range r, (∑ i ∈ range n, z k i*x i)^2 := by
  simp only [sq,sum_mul_sum]; simp only [qf,mul_sum,sum_mul]; rw [sum_comm_cycle]; congr! 3; /-> a✝² : x✝² ∈ range r;  a✝¹ : x✝¹ ∈ range n;  a✝ : x✝ ∈ range n  ⊢ x x✝¹ * (z x✝² x✝¹ * z x✝² x✝) * x x✝ = z x✝² x✝¹ * x x✝¹ * (z x✝² x✝ * x x✝) -/ ring
def cat (n : ℕ) (x y : ℕ → ℝ) (i : ℕ) := if i<n then x i else y (i-n)
lemma qf_bl (n k) (A B C : ℕ → ℕ → ℝ) (x y) : qf (n+k) (n+k) (fun i j => if i<n then (if j<n then A i j else B i (j-n)) else (if j<n then 0 else C (i-n) (j-n))) (cat n x y) (cat n x y) = qf n n A x x+qf n k B x y+qf k k C y y := by
  simp +contextual only [qf,sum_range_add,cat,← mem_range (n:=n),if_true]; simp [sum_add_distrib]
lemma psq {n M} (h : psd n M) (x) : 0 ≤ qf n n M x x := h x
lemma nuN_e (l m) : nuN l m = nu l m := by
  have z (l m) (h : l < m) : nu l m = 0 := by
    induction l generalizing m with
    --> h : 0 < m  ⊢ nu 0 m = 0
    | zero => simp [nu]; omega
    --> ih : ∀ (m : ℕ), l < m → nu l m = 0;  h : l + 1 < m  ⊢ nu (l + 1) m = 0
    | succ l ih => rw [nu,ih,ih,ih] <;> grind
  induction l generalizing m with
  --> ⊢ nuN 0 m = nu 0 m
  | zero => rw [nuN]; /-> ⊢ (if 0 = 0 then ↑(if m = 0 then 1 else 0) else if 0 < m then 0 else (nuN (0 - 1) m + (nuN (0 - 1) (if m = 0 then 1 else m - 1) + nuN (0 - 1) (m + 1)) / 2) / ↑(0 * (2 * 0 + 1))) = nu 0 m -/ simp [nu]
  | succ l ih =>
    --> ih : ∀ (m : ℕ), nuN l m = nu l m  ⊢ nuN (l + 1) m = nu (l + 1) m
    rw [nuN,if_neg (by omega)]; by_cases h : l+1 < m
    --> h : l + 1 < m
    --> ⊢ (if l + 1 < m then 0 else (nuN (l + 1 - 1) m + (nuN (l + 1 - 1) (if m = 0 then 1 else m - 1) + nuN (l + 1 - 1) (m + 1)) / 2) / ↑((l + 1) * (2 * (l + 1) + 1))) = nu (l + 1) m
    · simp [h,z _ _ h]
    --> h : ¬l + 1 < m
    --> ⊢ (if l + 1 < m then 0 else (nuN (l + 1 - 1) m + (nuN (l + 1 - 1) (if m = 0 then 1 else m - 1) + nuN (l + 1 - 1) (m + 1)) / 2) / ↑((l + 1) * (2 * (l + 1) + 1))) = nu (l + 1) m
    · simp only [h,if_false,Nat.add_sub_cancel,ih,nu]; push_cast; /-> ⊢ (nu l m + (nu l (if m = 0 then 1 else m - 1) + nu l (m + 1)) / 2) / ((↑l + 1) * (2 * (↑l + 1) + 1)) = (nu l m + (nu l (if m = 0 then 1 else m - 1) + nu l (m + 1)) / 2) / ((↑l + 1) * (2 * ↑l + 3)) -/ ring
lemma gmN_e (n) : gmN n = gm n := by
  induction n with
  --> ⊢ gmN 0 = gm 0
  | zero => rw [gmN]; /-> ⊢ (if 0 = 0 then √π / 4 else (↑0 + 1 / 2) * gmN (0 - 1)) = gm 0 -/ simp [gm]
  --> ih : gmN n = gm n  ⊢ gmN (n + 1) = gm (n + 1)
  | succ n ih => rw [gmN]; simp [gm,ih]; left; /-> ⊢ ↑n + 1 + 2⁻¹ = ↑n + 3 / 2 -/ ring
lemma cfN_e (m j l n) : cfN m j l n = cf m j l n := by simp only [cfN,cf,tcN,tc,nuN_e,gmN_e]
lemma hz_e (k n a b) : hz k n a b = hh k n (tt a+tt b) 0 := by
  induction k generalizing n with
  --> ⊢ hz 0 n a b = hh 0 n (tt a + tt b) 0
  | zero => rw [hz]; /-> ⊢ (if 0 = 0 then PP n a b else ↑(4 * n + 6) * hz (0 - 1) (n + 1) a b) = hh 0 n (tt a + tt b) 0 -/ simp [hh,PP]
  --> ih : ∀ (n : ℕ), hz k n a b = hh k n (tt a + tt b) 0
  --> ⊢ hz (k + 1) n a b = hh (k + 1) n (tt a + tt b) 0
  | succ k ih => rw [hz]; /-> ⊢ (if k + 1 = 0 then PP n a b else ↑(4 * n + 6) * hz (k + 1 - 1) (n + 1) a b) = hh (k + 1) n (tt a + tt b) 0 -/ simp [hh,ih]
lemma igM_e (l t r) : igM l t r = ig l t r := by
  induction l with
  --> ⊢ igM 0 t r = ig 0 t r
  | zero => rw [igM,igN]; /-> ⊢ (if 0 = 0 then 1 else ↑0 * igN (0 - 1) t r + (r ^ 2 / t) ^ 0) * rexp (-(r ^ 2 / t)) / (2 * √t) = ig 0 t r -/ simp [ig]
  --> ih : igM l t r = ig l t r  ⊢ igM (l + 1) t r = ig (l + 1) t r
  | succ l ih => rw [ig,← ih,igM,igM,igN]; simp; /-> ⊢ ((↑l + 1) * igN l t r + (r ^ 2 / t) ^ (l + 1)) * rexp (-(r ^ 2 / t)) / (2 * √t) = (↑l + 1) * (igN l t r * rexp (-(r ^ 2 / t)) / (2 * √t)) + (r ^ 2 / t) ^ (l + 1) * rexp (-(r ^ 2 / t)) / (2 * √t) -/ ring
def fn (w t : ℕ) (m : ℤ) (i : ℕ) : Sch := ∑ a ∈ range (na w (lv t i)), Co w t i a • GG (lv t i) m (tt a)
def fs (w t : ℕ) (m : ℤ) (x : ℕ → ℝ) : Sch := ∑ i ∈ range (cnt t m.natAbs), x i • fn w t m i
def cc (t : ℕ) (ψ : Sch) (m : ℤ) (i : ℕ) := ip (K (fn 0 t m i)) ψ
def ov (k w t u m : ℕ) (R : ℝ) (i j : ℕ) := ∑ s ∈ range (min (lv t i) (lv u j)+1), cf m s (lv t i) (lv u j)*(R^(lv t i-s+(lv u j-s))*∑ b ∈ range (na w (lv u j)), Co w u j b*∑ a ∈ range (na w (lv t i)), Co w t i a*hh k (lv t i+(lv u j-s)) (tt a+tt b) R)
def af (t : ℕ) (M : ℕ → ℕ → ℝ) (ψ : Sch) := ∑ m ∈ Ms, qf (cnt t m.natAbs) (cnt t m.natAbs) M (cc t ψ m) (cc t ψ m)
def PF (t : ℕ) (ψ : Sch) := ∑ m ∈ Ms, fs 1 t m (cc t ψ m)
def Mk (t : ℕ) (M : ℕ → ℕ → ℝ) := ∀ i j, lv t i ≠ lv t j → M i j = 0
lemma Am_k (t u) : Mk t (Am t u) := fun _ _ h => if_neg h
lemma Vt_k (t) : Mk t (Vt t) := fun i j h => by simp [Vt,Am,Fm,one,h,h.symm]
lemma Y_add (O : Iso) {l} (h : l<19) (x y) : ∑ m ∈ Ms, Y l m (O x)*Y l m (O y) = ∑ m ∈ Ms, Y l m x*Y l m y := by
  simp only [Y_ro O h _ x,sum_mul]; rw [sum_comm]; refine sum_congr rfl fun n _ => ?_
  --> n : ℤ;  x✝ : n ∈ Ms
  --> ⊢ ∑ x_1 ∈ Ms, sp (Y l x_1 ∘ ⇑O) (Y l n) * Y l n x * Y l x_1 (O y) = Y l n x * Y l n y
  have := Y_ro O.symm h n (O y)
  --> this : Y l n ((LinearIsometryEquiv.symm O) (O y)) = ∑ n_1 ∈ Ms, sp (Y l n ∘ ⇑(LinearIsometryEquiv.symm O)) (Y l n_1) * Y l n_1 (O y)
  rw [O.symm_apply_apply] at this
  --> this : Y l n y = ∑ n_1 ∈ Ms, sp (Y l n ∘ ⇑(LinearIsometryEquiv.symm O)) (Y l n_1) * Y l n_1 (O y)
  rw [this,mul_sum]; refine sum_congr rfl fun m _ => ?_
  --> m : ℤ;  x✝ : m ∈ Ms
  --> ⊢ sp (Y l m ∘ ⇑O) (Y l n) * Y l n x * Y l m (O y) = Y l n x * (sp (Y l n ∘ ⇑(LinearIsometryEquiv.symm O)) (Y l m) * Y l m (O y))
  rw [← sp_ro O (f:=Y l n ∘ O.symm) (by fun_prop) (Y_c ..),sp_c]; simp [Function.comp_def]; /-> ⊢ (sp (Y l n) fun x => Y l m (O x)) * Y l n x * Y l m (O y) = Y l n x * ((sp (fun x => Y l n x) fun x => Y l m (O x)) * Y l m (O y)) -/ ring
def VV (t : ℕ) (r : ℝ) := ∑ k ∈ range nc, (Set.Ioc (rr t k) (rr t (k+1))).indicator (fun r => vv t k/r) r
lemma hil {H} [NormedAddCommGroup H] [InnerProductSpace ℝ H] (N n : ℕ) (e χ : ℕ → H) (v : H) (D : ℕ → ℝ) (V : ℕ → ℕ → ℝ) (hD : ∀ k<N, D k ≠ 0)
    (o : ∀ c, qf n n (fun i j => ⟪χ i,χ j⟫) c c ≤ ∑ i ∈ range n, c i^2)
    (p : ∀ x c, 0 ≤ ∑ k ∈ range N, D k*x k^2-qf N N (fun k j => ⟪e k,e j⟫) x x+∑ i ∈ range n, (∑ k ∈ range N, ⟪e k,χ i⟫*x k)^2-2*qf N n (fun k i => ⟪e k,χ i⟫) x c+∑ i ∈ range n, c i^2+qf n n V c c) :
    ∑ k ∈ range N, ⟪e k,v⟫^2/D k ≤ ⟪v,v⟫+qf n n V (fun i => ⟪χ i,v⟫) (fun i => ⟪χ i,v⟫) := by
  have q (n) (e : ℕ → H) (x) (v : H) : ⟪v-∑ i ∈ range n, x i • e i,v-∑ i ∈ range n, x i • e i⟫ = ⟪v,v⟫-2*∑ i ∈ range n, x i*⟪e i,v⟫+qf n n (fun i j => ⟪e i,e j⟫) x x := by
    rw [real_inner_sub_sub_self,real_inner_comm (∑ _ ∈ _, _) v]; simp only [sum_inner,real_inner_smul_left]; simp only [inner_sum,real_inner_smul_right,qf,mul_sum]; congr! 3; /-> a✝¹ : x✝¹ ∈ range n;  a✝ : x✝ ∈ range n  ⊢ x x✝¹ * (x x✝ * ⟪e x✝¹, e x✝⟫) = x x✝¹ * ⟪e x✝¹, e x✝⟫ * x x✝ -/ ring
  let x k := ⟪e k,v⟫/D k
  have a := q N e x v
  --> a : ⟪v - ∑ i ∈ range N, x i • e i, v - ∑ i ∈ range N, x i • e i⟫ = ⟪v, v⟫ - 2 * ∑ i ∈ range N, x i * ⟪e i, v⟫ + qf N N (fun i j => ⟪e i, e j⟫) x x
  set u := v-∑ i ∈ range N, x i • e i with hu
  have b := real_inner_self_nonneg.trans_eq (q n χ (fun i => ⟪χ i,u⟫) u)
  --> b : 0 ≤ ⟪u, u⟫ - 2 * ∑ i ∈ range n, (fun i => ⟪χ i, u⟫) i * ⟪χ i, u⟫ + qf n n (fun i j => ⟪χ i, χ j⟫) (fun i => ⟪χ i, u⟫) fun i => ⟪χ i, u⟫
  have c := o fun i => ⟪χ i,u⟫
  --> c : (qf n n (fun i j => ⟪χ i, χ j⟫) (fun i => ⟪χ i, u⟫) fun i => ⟪χ i, u⟫) ≤ ∑ i ∈ range n, ⟪χ i, u⟫ ^ 2
  have d := p x fun i => ⟪χ i,v⟫
  --> d : 0 ≤ (∑ k ∈ range N, D k * x k ^ 2 - qf N N (fun k j => ⟪e k, e j⟫) x x + ∑ i ∈ range n, (∑ k ∈ range N, ⟪e k, χ i⟫ * x k) ^ 2 - 2 * qf N n (fun k i => ⟪e k, χ i⟫) x fun i => ⟪χ i, v⟫) + ∑ i ∈ range n, ⟪χ i, v⟫ ^ 2 + qf n n V (fun i => ⟪χ i, v⟫) fun i => ⟪χ i, v⟫
  have e1 : ∑ k ∈ range N, D k*x k^2 = ∑ k ∈ range N, ⟪e k,v⟫^2/D k := sum_congr rfl fun k h => by have := hD k (mem_range.1 h); simp only [x]; /-> k : ℕ;  h : k ∈ range N;  this : D k ≠ 0  ⊢ D k * (⟪e k, v⟫ / D k) ^ 2 = ⟪e k, v⟫ ^ 2 / D k -/ field_simp
  have e2 : ∑ k ∈ range N, x k*⟪e k,v⟫ = ∑ k ∈ range N, ⟪e k,v⟫^2/D k := sum_congr rfl fun k h => by simp only [x]; /-> k : ℕ;  h : k ∈ range N  ⊢ ⟪e k, v⟫ / D k * ⟪e k, v⟫ = ⟪e k, v⟫ ^ 2 / D k -/ ring
  have e3 : ∑ i ∈ range n, ⟪χ i,u⟫^2 = ∑ i ∈ range n, (∑ k ∈ range N, ⟪e k,χ i⟫*x k)^2-2*qf N n (fun k i => ⟪e k,χ i⟫) x (fun i => ⟪χ i,v⟫)+∑ i ∈ range n, ⟪χ i,v⟫^2 := by
    rw [qf,sum_comm,mul_sum,← sum_sub_distrib,← sum_add_distrib]; refine sum_congr rfl fun i _ => ?_
    --> i : ℕ;  x✝ : i ∈ range n
    --> ⊢ ⟪χ i, u⟫ ^ 2 = … - 2 * ∑ x_1 ∈ range N, x x_1 * ⟪e x_1, χ i⟫ * ⟪χ i, v⟫ + ⟪χ i, v⟫ ^ 2
    simp only [hu,inner_sub_right,inner_sum,real_inner_smul_right,← sum_mul,real_inner_comm (χ i) (e _),mul_comm (x _)]; /-> ⊢ (⟪χ i, v⟫ - ∑ x_1 ∈ range N, ⟪χ i, e x_1⟫ * x x_1) ^ 2 = (∑ x_1 ∈ range N, ⟪χ i, e x_1⟫ * x x_1) ^ 2 - 2 * ((∑ x_1 ∈ range N, ⟪χ i, e x_1⟫ * x x_1) * ⟪χ i, v⟫) + ⟪χ i, v⟫ ^ 2 -/ ring
  simp only [← sq] at b; /-> b : 0 ≤ ⟪u, u⟫ - 2 * ∑ x ∈ range n, ⟪χ x, u⟫ ^ 2 + … -/ linarith
open Classical in
def tl (f : ℝ → ℝ) : Lp ℝ 2 mu := if h : MemLp f 2 mu then h.toLp else 0
lemma tl_i {f g} (a : MemLp f 2 mu) (b : MemLp g 2 mu) : ⟪tl f,tl g⟫ = ∫ r, f r*g r ∂mu := by
  rw [tl,tl,dif_pos a,dif_pos b,L2.inner_def]; apply integral_congr_ae
  --> ⊢ (fun a_1 => ⟪↑↑(MemLp.toLp f a) a_1, ↑↑(MemLp.toLp g b) a_1⟫) =ᵐ[mu] fun a => f a * g a
  filter_upwards [a.coeFn_toLp,b.coeFn_toLp] with r a b; /-> r : ℝ;  a : ↑↑(MemLp.toLp f a✝) r = f r;  b : ↑↑(MemLp.toLp g b✝) r = g r  ⊢ ⟪↑↑(MemLp.toLp f a✝) r, ↑↑(MemLp.toLp g b✝) r⟫ = f r * g r -/ simp [a,b,mul_comm]
namespace FL
variable (F : FL) {t u : ℕ} (ht : t<3) (hu : u<3)
include F ht
lemma ci {m i} (hm : m<19) : i<cnt t m ↔ i<cnt t 0 ∧ m ≤ lv t i := by
  have := F.fcnt t ht m hm; have := this.2 i; /-> this✝ : cnt t m ≤ cnt t 0 ∧ ∀ i < cnt t 0, i < cnt t m ∧ m ≤ lv t i ∨ cnt t m ≤ i ∧ lv t i < m;  this : i < cnt t 0 → i < cnt t m ∧ m ≤ lv t i ∨ cnt t m ≤ i ∧ lv t i < m -/ omega
lemma nal {w i} (hw : w<2) (hi : i<cnt t 0) : na w (lv t i) ≤ Numerics.ne := by
  have := F.flv t ht i hi; /-> this : lv t i < nl t ∧ na 0 (lv t i) ≤ ne ∧ na 1 (lv t i) ≤ ne -/ interval_cases w <;> omega
lemma tp {w i a} (hw : w<2) (hi : i<cnt t 0) (h : a ∈ range (na w (lv t i))) : 0<tt a := F.ftt a ((mem_range.1 h).trans_le (F.nal ht hw hi))
lemma l19 {i} (hi : i<cnt t 0) : lv t i<19 := by have := F.flv t ht i hi; have := F.fat t ht; /-> this✝ : lv t i < nl t ∧ na 0 (lv t i) ≤ ne ∧ na 1 (lv t i) ≤ ne;  this : 0 < nl t ∧ nl t ≤ 18 ∧ 0 < ep t ∧ 0 < eq t ∧ rr t 0 = 0 -/ omega
lemma fn_r {w i} (hw : w<2) (hi : i<cnt t 0) : ∃ g : ℝ → ℝ, ∀ m x, fn w t m i x = g ‖x‖*Y (lv t i) m x :=
  ⟨fun r => ∑ a ∈ range (na w (lv t i)), Co w t i a*hh 0 (lv t i) (tt a) r, fun m x => by
    --> ⊢ (fn w t m i) x = (fun r => ∑ a ∈ range (na w (lv t i)), Co w t i a * hh 0 (lv t i) (tt a) r) ‖x‖ * Y (lv t i) m x
    rw [fn,ssum,sum_mul]; /-> ⊢ ∑ i_1 ∈ range (na w (lv t i)), (Co w t i i_1 • GG (lv t i) m (tt i_1)) x = ∑ i_1 ∈ range (na w (lv t i)), Co w t i i_1 * hh 0 (lv t i) (tt i_1) ‖x‖ * Y (lv t i) m x -/ exact sum_congr rfl fun a h => by simp [GG_ap (F.tp ht hw hi h),mul_assoc]⟩
lemma ext {E} [AddCommMonoid E] {m} (hm : m ∈ Ms) (f : ℕ → E) (h : ∀ i, fn 0 t m i = 0 → f i = 0) : ∑ i ∈ range (cnt t m.natAbs), f i = ∑ i ∈ range (cnt t 0), f i := by
  rw [mem_Ms] at hm
  --> hm : m.natAbs < 19
  refine sum_subset (range_mono (F.fcnt t ht _ hm).1) fun i a b => h i ?_
  --> i : ℕ;  a : i ∈ range (cnt t 0);  b : i ∉ range (cnt t m.natAbs)  ⊢ fn 0 t m i = 0
  rw [mem_range] at a b; rw [F.ci ht hm] at b
  --> a : i < cnt t 0;  b : ¬(i < cnt t 0 ∧ m.natAbs ≤ lv t i)
  obtain ⟨g,e⟩ := F.fn_r ht two_pos a
  --> g : ℝ → ℝ;  e : ∀ (m : ℤ) (x : Space), (fn 0 t m i) x = g ‖x‖ * Y (lv t i) m x
  ext x; /-> x : Space  ⊢ (fn 0 t m i) x = 0 x -/ simp [e,Y_0 (not_and.1 b a)]
lemma af_e (M ψ) : af t M ψ = ∑ m ∈ Ms, qf (cnt t 0) (cnt t 0) M (cc t ψ m) (cc t ψ m) := sum_congr rfl fun m h =>
  (F.ext ht h _ fun i e => by simp [cc,e]).trans (sum_congr rfl fun _ _ => F.ext ht h _ fun i e => by simp [cc,e])
lemma PF_e (ψ) : PF t ψ = ∑ m ∈ Ms, ∑ i ∈ range (cnt t 0), cc t ψ m i • fn 1 t m i := sum_congr rfl fun m h => F.ext ht h _ fun i e => by simp [cc,e]
lemma inv {w i j} (hw : w<2) (hi : i<cnt t 0) (hj : j<cnt t 0) (e : lv t i = lv t j) (O ψ) : ∑ m ∈ Ms, cc t (ro O ψ) m i • fn w t m j = ro O (∑ m ∈ Ms, cc t ψ m i • fn w t m j) := by
  obtain ⟨g,a⟩ := F.fn_r ht two_pos hi
  --> g : ℝ → ℝ;  a : ∀ (m : ℤ) (x : Space), (fn 0 t m i) x = g ‖x‖ * Y (lv t i) m x
  obtain ⟨g',b⟩ := F.fn_r ht hw hj
  --> g' : ℝ → ℝ;  b : ∀ (m : ℤ) (x : Space), (fn w t m j) x = g' ‖x‖ * Y (lv t j) m x
  ext y
  --> y : Space
  --> ⊢ (∑ m ∈ Ms, cc t ((ro O) ψ) m i • fn w t m j) y = ((ro O) (∑ m ∈ Ms, cc t ψ m i • fn w t m j)) y
  simp only [ro_ap,ssum,SchwartzMap.smul_apply,smul_eq_mul,cc,← K_s,K_ro,← ip_ro O _ (K ψ)]
  --> ⊢ ∑ x ∈ Ms, (ip (fn 0 t x i)) ((ro O) (K ψ)) * (fn w t x j) y = ∑ x ∈ Ms, (ip ((ro O) (fn 0 t x i))) ((ro O) (K ψ)) * (fn w t x j) (O y)
  simp only [ip_def,← integral_mul_const]
  --> ⊢ ∑ x ∈ Ms, ∫ (a : Space), (fn 0 t x i) a * ((ro O) (K ψ)) a * (fn w t x j) y = ∑ x ∈ Ms, ∫ (a : Space), ((ro O) (fn 0 t x i)) a * ((ro O) (K ψ)) a * (fn w t x j) (O y)
  rw [← integral_finset_sum _ fun _ _ => (sI _ _).mul_const _,← integral_finset_sum _ fun _ _ => (sI _ _).mul_const _]
  --> ⊢ ∫ (a : Space), ∑ i_1 ∈ Ms, (fn 0 t i_1 i) a * ((ro O) (K ψ)) a * (fn w t i_1 j) y = ∫ (a : Space), ∑ i_1 ∈ Ms, ((ro O) (fn 0 t i_1 i)) a * ((ro O) (K ψ)) a * (fn w t i_1 j) (O y)
  congr 1; ext x
  --> x : Space
  --> ⊢ ∑ i_1 ∈ Ms, (fn 0 t i_1 i) x * ((ro O) (K ψ)) x * (fn w t i_1 j) y = ∑ i_1 ∈ Ms, ((ro O) (fn 0 t i_1 i)) x * ((ro O) (K ψ)) x * (fn w t i_1 j) (O y)
  have := congrArg (g ‖x‖*g' ‖y‖*K ψ (O x)*·) (Y_add O (F.l19 ht hj) x y).symm
  --> this : g ‖x‖ * g' ‖y‖ * (K ψ) (O x) * ∑ m ∈ Ms, Y (lv t j) m x * Y (lv t j) m y = g ‖x‖ * g' ‖y‖ * (K ψ) (O x) * ∑ m ∈ Ms, Y (lv t j) m (O x) * Y (lv t j) m (O y)
  simp only [mul_sum] at this
  --> this : ∑ i ∈ Ms, g ‖x‖ * g' ‖y‖ * (K ψ) (O x) * (Y (lv t j) i x * Y (lv t j) i y) = ∑ i ∈ Ms, g ‖x‖ * g' ‖y‖ * (K ψ) (O x) * (Y (lv t j) i (O x) * Y (lv t j) i (O y))
  simp only [ro_ap,a,b,e,O.norm_map]; /-> ⊢ ∑ x_1 ∈ Ms, g ‖x‖ * Y (lv t j) x_1 x * (K ψ) (O x) * (g' ‖y‖ * Y (lv t j) x_1 y) = ∑ x_1 ∈ Ms, g ‖x‖ * Y (lv t j) x_1 (O x) * (K ψ) (O x) * (g' ‖y‖ * Y (lv t j) x_1 (O y)) -/ convert this using 2 <;> ring
lemma PF_ro (O ψ) : PF t (ro O ψ) = ro O (PF t ψ) := by
  rw [F.PF_e ht,F.PF_e ht,sum_comm,sum_comm (s:=Ms),map_sum]
  --> ⊢ ∑ y ∈ range (cnt t 0), ∑ x ∈ Ms, cc t ((ro O) ψ) x y • fn 1 t x y = ∑ x ∈ range (cnt t 0), (ro O) (∑ x_1 ∈ Ms, cc t ψ x_1 x • fn 1 t x_1 x)
  exact sum_congr rfl fun i h => F.inv ht one_lt_two (mem_range.1 h) (mem_range.1 h) rfl O ψ
lemma af_ro {M} (k : Mk t M) (O ψ) : af t M (ro O ψ) = af t M ψ := by
  simp only [F.af_e ht,qf,sum_comm (s:=Ms)]
  --> ⊢ ∑ x ∈ range (cnt t 0), ∑ y ∈ range (cnt t 0), ∑ x_1 ∈ Ms, cc t ((ro O) ψ) x_1 x * M x y * cc t ((ro O) ψ) x_1 y = ∑ x ∈ range (cnt t 0), ∑ y ∈ range (cnt t 0), ∑ x_1 ∈ Ms, cc t ψ x_1 x * M x y * cc t ψ x_1 y
  refine sum_congr rfl fun i a => sum_congr rfl fun j b => ?_
  --> i : ℕ;  a : i ∈ range (cnt t 0);  j : ℕ;  b : j ∈ range (cnt t 0)
  --> ⊢ ∑ x ∈ Ms, cc t ((ro O) ψ) x i * M i j * cc t ((ro O) ψ) x j = ∑ x ∈ Ms, cc t ψ x i * M i j * cc t ψ x j
  by_cases e : lv t i = lv t j
  swap; /-> e : ¬lv t i = lv t j -/ · simp [k i j e]
  --> e : lv t i = lv t j
  have := congrArg (fun f => ip (K f) (ro O ψ)*M i j) (F.inv ht two_pos (mem_range.1 a) (mem_range.1 b) e O ψ)
  --> this : (ip (K (∑ m ∈ Ms, cc t ((ro O) ψ) m i • fn 0 t m j))) ((ro O) ψ) * M i j = (ip (K ((ro O) (∑ m ∈ Ms, cc t ψ m i • fn 0 t m j)))) ((ro O) ψ) * M i j
  simp only [K_ro,ip_ro] at this
  --> this : … = (ip (K (∑ m ∈ Ms, cc t ψ m i • fn 0 t m j))) ψ * M i j
  simp only [mul_right_comm _ (M i j),← sum_mul]
  --> ⊢ (∑ i_1 ∈ Ms, cc t ((ro O) ψ) i_1 i * cc t ((ro O) ψ) i_1 j) * M i j = (∑ i_1 ∈ Ms, cc t ψ i_1 i * cc t ψ i_1 j) * M i j
  simpa only [map_sum,map_smul,LinearMap.sum_apply,LinearMap.smul_apply,smul_eq_mul,cc] using this
lemma fn1 (m) {i} (hi : i<cnt t 0) : fn 1 t m i = ∑ j ∈ range (cnt t 0), Fm t j i • fn 0 t m j := by
  have e {w i} (hw : w<2) (hi : i<cnt t 0) : fn w t m i = ∑ a ∈ range Numerics.ne, Co w t i a • GG (lv t i) m (tt a) :=
    sum_subset (range_mono (F.nal ht hw hi)) fun a h k => by simp [(F.fco w hw t ht i hi a (mem_range.1 h)).resolve_left (by simpa using k)]
  simp only [e one_lt_two hi,Co,one_ne_zero,if_false,sum_smul]; rw [sum_comm]
  --> ⊢ ∑ y ∈ range (cnt t 0), ∑ x ∈ range ne, (Fm t y i * Cd t y x) • GG (lv t i) m (tt x) = …
  refine sum_congr rfl fun j h => ?_
  --> j : ℕ;  h : j ∈ range (cnt t 0)
  --> ⊢ ∑ x ∈ range ne, (Fm t j i * Cd t j x) • GG (lv t i) m (tt x) = Fm t j i • fn 0 t m j
  rw [e two_pos (mem_range.1 h),Fm]; /-> ⊢ ∑ x ∈ range ne, ((if lv t j = lv t i then Fd t j i else 0) * Cd t j x) • GG (lv t i) m (tt x) = (if lv t j = lv t i then Fd t j i else 0) • ∑ a ∈ range ne, Co 0 t j a • GG (lv t j) m (tt a) -/ split_ifs with k <;> simp [k,Co,smul_sum,mul_smul]
include hu in
lemma fs_o (k) {w m n} (hw : w<2) (hm : m ∈ Ms) (hn : n ∈ Ms) (x y) (R : ℝ) : ip (fs w t m x) (Kn k (tr (R • ee 2) (fs w u n y))) = if m=n then qf (cnt t m.natAbs) (cnt u m.natAbs) (ov k w t u m.natAbs R) x y else 0 := by
  rw [mem_Ms] at hm hn
  --> hm : m.natAbs < 19;  hn : n.natAbs < 19
  have e (i) (hi : i ∈ range (cnt t m.natAbs)) (j) (hj : j ∈ range (cnt u n.natAbs)) : ip (fn w t m i) (Kn k (tr (R • ee 2) (fn w u n j))) = if m=n then ov k w t u m.natAbs R i j else 0 := by
    have := fun a h b h' => Jk k (F.tp ht hw ((F.ci ht hm).1 (mem_range.1 hi)).1 (a:=a) h) (F.tp hu hw ((F.ci hu hn).1 (mem_range.1 hj)).1 (a:=b) h')
    --> this : ∀ a ∈ range (na w (lv t i)), ∀ b ∈ range (na w (lv u j)), ∀ (l : ℕ) (m : ℤ) (n : ℕ) (m' : ℤ) (R : ℝ), (ip (GG l m (tt a))) ((Kn k) ((tr (R • ee 2)) (GG n m' (tt b)))) = if m = m' then JJ k m.natAbs l n (tt a + tt b) R else 0
    simp +contextual only [fn,map_sum,map_smul,LinearMap.sum_apply,LinearMap.smul_apply,smul_eq_mul,this]
    --> ⊢ (∑ x ∈ range (na w (lv u j)), Co w u j x * ∑ x_1 ∈ range (na w (lv t i)), Co w t i x_1 * if m = n then JJ k n.natAbs (lv t i) (lv u j) (tt x_1 + tt x) R else 0) = if m = n then ov k w t u n.natAbs R i j else 0
    split_ifs; swap; /-> h✝ : ¬m = n  ⊢ ∑ x ∈ range (na w (lv u j)), Co w u j x * ∑ x ∈ range (na w (lv t i)), Co w t i x * 0 = 0 -/ · simp
    --> h✝ : m = n
    --> ⊢ ∑ x ∈ range (na w (lv u j)), Co w u j x * ∑ x_1 ∈ range (na w (lv t i)), Co w t i x_1 * … = ov k w t u n.natAbs R i j
    simp only [ov,JJ,mul_sum]; rw [sum_comm_cycle]; congr! 3 with s hs
    --> s : ℕ;  hs : s ∈ range (min (lv t i) (lv u j) + 1);  a✝¹ : x✝¹ ∈ range (na w (lv u j))
    --> a✝ : x✝ ∈ range (na w (lv t i))
    --> ⊢ Co w u j x✝¹ * (Co w t i x✝ * (cf n.natAbs s (lv t i) (lv u j) * (R ^ (lv t i - s + (lv u j - s)) * hh k (lv t i + lv u j - s) (tt x✝ + tt x✝¹) R))) = cf n.natAbs s (lv t i) (lv u j) * (R ^ (lv t i - s + (lv u j - s)) * (Co w u j x✝¹ * (Co w t i x✝ * hh k (lv t i + (lv u j - s)) (tt x✝ + tt x✝¹) R)))
    rw [Nat.add_sub_assoc (by simp at hs; omega)]; /-> ⊢ Co w u j x✝¹ * (Co w t i x✝ * (cf n.natAbs s (lv t i) (lv u j) * (R ^ (lv t i - s + (lv u j - s)) * …))) = cf n.natAbs s (lv t i) (lv u j) * (R ^ (lv t i - s + (lv u j - s)) * (Co w u j x✝¹ * (Co w t i x✝ * hh k (lv t i + (lv u j - s)) (tt x✝ + tt x✝¹) R))) -/ ring
  simp +contextual only [fs,map_sum,map_smul,LinearMap.sum_apply,LinearMap.smul_apply,smul_eq_mul,e]
  --> ⊢ (∑ x_1 ∈ range (cnt u n.natAbs), y x_1 * ∑ x_2 ∈ range (cnt t m.natAbs), x x_2 * if m = n then ov k w t u n.natAbs R x_2 x_1 else 0) = if m = n then qf (cnt t n.natAbs) (cnt u n.natAbs) (ov k w t u n.natAbs R) x y else 0
  split_ifs with h; swap; /-> h : ¬m = n  ⊢ ∑ x_1 ∈ range (cnt u n.natAbs), y x_1 * ∑ x_2 ∈ range (cnt t m.natAbs), x x_2 * 0 = 0 -/ · simp
  --> h : m = n
  --> ⊢ ∑ x_1 ∈ range (cnt u n.natAbs), y x_1 * ∑ x_2 ∈ range (cnt t m.natAbs), x x_2 * ov k w t u n.natAbs R x_2 x_1 = …
  subst h; simp only [qf,mul_sum]; rw [sum_comm]; congr! 2; /-> hn : m.natAbs < 19;  e : ∀ i ∈ range (cnt t m.natAbs), ∀ j ∈ range (cnt u m.natAbs), (ip (fn w t m i)) ((Kn k) ((tr (R • ee 2)) (fn w u m j))) = if m = m then ov k w t u m.natAbs R i j else 0;  a✝¹ : x✝¹ ∈ range (cnt t m.natAbs);  a✝ : x✝ ∈ range (cnt u m.natAbs)  ⊢ y x✝ * (x x✝¹ * ov k w t u m.natAbs R x✝¹ x✝) = x x✝¹ * ov k w t u m.natAbs R x✝¹ x✝ * y x✝ -/ ring
lemma fs_1 (k) {w m} (hw : w<2) (hm : m ∈ Ms) (x) : ip (fs w t m x) (Kn k (fs w t m x)) = qf (cnt t m.natAbs) (cnt t m.natAbs) (one k w t) x x := by
  have := F.fs_o ht ht k hw hm hm x x 0
  --> this : (ip (fs w t m x)) ((Kn k) ((tr (0 • ee 2)) (fs w t m x))) = if m = m then qf (cnt t m.natAbs) (cnt t m.natAbs) (ov k w t t m.natAbs 0) x x else 0
  rw [zero_smul,tr_0,if_pos rfl] at this
  --> this : (ip (fs w t m x)) ((Kn k) (fs w t m x)) = qf (cnt t m.natAbs) (cnt t m.natAbs) (ov k w t t m.natAbs 0) x x
  refine this.trans (qf_cg (fun i hi j hj => ?_) _ _)
  --> i : ℕ;  hi : i < cnt t m.natAbs;  j : ℕ;  hj : j < cnt t m.natAbs
  --> ⊢ ov k w t t m.natAbs 0 i j = one k w t i j
  rw [ov,sum_range_succ,sum_eq_zero fun s h => by rw [zero_pow (by simp at h; omega)]; simp,one]
  split_ifs with e
  --> e : lv t i = lv t j
  --> ⊢ 0 + cf m.natAbs (min (lv t i) (lv t j)) (lv t i) (lv t j) * (0 ^ (lv t i - min (lv t i) (lv t j) + (lv t j - min (lv t i) (lv t j))) * ∑ b ∈ range (na w (lv t j)), Co w t j b * ∑ a ∈ range (na w (lv t i)), Co w t i a * hh k (lv t i + (lv t j - min (lv t i) (lv t j))) (tt a + tt b) 0) = gmN (lv t i) * ∑ b ∈ range (na w (lv t j)), Co w t j b * ∑ a ∈ range (na w (lv t i)), Co w t i a * hz k (lv t i) a b
  · have a := ((F.ci ht ((mem_Ms _).1 hm)).1 hj).2
    --> a : m.natAbs ≤ lv t j
    simp [e,cf,a,tc,(sqrt_pos.2 (nu_p _ _ a)).ne',gmN_e,hz_e]
  --> e : ¬lv t i = lv t j
  --> ⊢ 0 + cf m.natAbs (min (lv t i) (lv t j)) (lv t i) (lv t j) * (0 ^ (lv t i - min (lv t i) (lv t j) + (lv t j - min (lv t i) (lv t j))) * ∑ b ∈ range (na w (lv t j)), Co w t j b * ∑ a ∈ range (na w (lv t i)), Co w t i a * hh k (lv t i + (lv t j - min (lv t i) (lv t j))) (tt a + tt b) 0) = 0
  · rw [zero_pow (by omega)]; /-> ⊢ 0 + … * (0 * …) = 0 -/ simp
include hu in
lemma PF_o (ψ φ) (R : ℝ) : ip (K (PF t ψ)) (tr (R • ee 2) (PF u φ)) = ∑ m ∈ Ms, ip (fs 1 t m (cc t ψ m)) (Kn 1 (tr (R • ee 2) (fs 1 u m (cc u φ m)))) := by
  rw [← K_s]; simp only [PF,map_sum,LinearMap.sum_apply]
  --> ⊢ ∑ x ∈ Ms, ∑ d ∈ Ms, (ip (fs 1 t d (cc t ψ d))) (K ((tr (R • ee 2)) (fs 1 u x (cc u φ x)))) = …
  exact sum_congr rfl fun m h => sum_eq_single_of_mem m h fun n k e => (F.fs_o ht hu 1 one_lt_two k h _ _ R).trans (if_neg e)
lemma Vt_e (ψ) : af t (Vt t) ψ = af t (Am t 0) ψ+3*af t (Am t 1) ψ+2*af t (Am t 2) ψ-af t (Am t t) ψ+ka*(2*ip (K (PF t ψ)) ψ-ip (K (PF t ψ)) (PF t ψ)) := by
  have a := F.PF_o ht ht ψ ψ 0
  --> a : (ip (K (PF t ψ))) ((tr (0 • ee 2)) (PF t ψ)) = ∑ m ∈ Ms, (ip (fs 1 t m (cc t ψ m))) ((Kn 1) ((tr (0 • ee 2)) (fs 1 t m (cc t ψ m))))
  simp +contextual only [zero_smul,tr_0,F.fs_1 ht 1 one_lt_two] at a
  --> a : (ip (K (PF t ψ))) (PF t ψ) = ∑ x ∈ Ms, qf (cnt t x.natAbs) (cnt t x.natAbs) (one 1 1 t) (cc t ψ x) (cc t ψ x)
  have b : ip (K (PF t ψ)) ψ = af t (fun i j => Fm t j i) ψ := by
    simp only [F.af_e ht,F.PF_e ht,map_sum,LinearMap.sum_apply,qf]; congr! 2 with m _ i h
    --> m : ℤ;  a✝ : m ∈ Ms;  i : ℕ;  h : i ∈ range (cnt t 0)
    --> ⊢ (ip (K (cc t ψ m i • fn 1 t m i))) ψ = ∑ x ∈ range (cnt t 0), cc t ψ m i * Fm t x i * cc t ψ m x
    simp [F.fn1 ht m (mem_range.1 h),mul_sum,mul_assoc,cc]
  rw [a,b]; unfold Vt; /-> ⊢ af t (fun i j => Am t 0 i j + 3 * Am t 1 i j + 2 * Am t 2 i j - Am t t i j + ka * (2 * Fm t j i - one 1 1 t i j)) ψ = … + ka * (2 * af t (fun i j => Fm t j i) ψ - ∑ x ∈ Ms, qf (cnt t x.natAbs) (cnt t x.natAbs) (one 1 1 t) (cc t ψ x) (cc t ψ x)) -/ simp only [af,qf_add,qf_sub,qf_mul,sum_add_distrib,sum_sub_distrib,← mul_sum]
lemma cl {l i} (hl : l<nl t) : i ∈ Ico (cnt t (l+1)) (cnt t l) ↔ i<cnt t 0 ∧ lv t i = l := by
  have := (F.fat t ht).2.1
  --> this : nl t ≤ 18
  have := F.ci ht (m:=l) (i:=i) (by omega); have := F.ci ht (m:=l+1) (i:=i) (by omega); rw [mem_Ico]; /-> this✝ : i < cnt t l ↔ i < cnt t 0 ∧ l ≤ lv t i;  this : i < cnt t (l + 1) ↔ i < cnt t 0 ∧ l + 1 ≤ lv t i  ⊢ cnt t (l + 1) ≤ i ∧ i < cnt t l ↔ i < cnt t 0 ∧ lv t i = l -/ omega
lemma rmono {j k} (h : j ≤ k) (hk : k ≤ nc) : rr t j ≤ rr t k := by
  induction k,h using Nat.le_induction with
  --> hk : j ≤ nc  ⊢ rr t j ≤ rr t j
  | base => rfl
  --> ih : k ≤ nc → rr t j ≤ rr t k;  hk : k + 1 ≤ nc  ⊢ rr t j ≤ rr t (k + 1)
  | succ k _ ih => exact (ih (by omega)).trans (F.frr t ht k hk).2.1.le
lemma rad1 {l} (hl : l<nl t) {ψ : Sch} (h : HasCompactSupport ψ) (m) :
    ∑ k ∈ range nc, vv t k*((∫ r in rr t k..rr t (k+1), r^(l+1)*pw ψ (l,m) r)^2/dl l (rr t k) (rr t (k+1))) ≤ ep t*(∫ r, pv ψ (l,m) r^2 ∂mu)+∑ i ∈ Ico (cnt t (l+1)) (cnt t l), ∑ j ∈ Ico (cnt t (l+1)) (cnt t l), cc t ψ m i*Vt t i j*cc t ψ m j := by
  have O := psq (F.forth t ht l hl)
  --> O : ∀ (x : ℕ → ℝ), 0 ≤ qf (cnt t l - cnt t (l + 1)) (cnt t l - cnt t (l + 1)) (fun i j => ↑(if i = j then 1 else 0) - one 1 0 t (cnt t (l + 1) + i) (cnt t (l + 1) + j)) x x
  have P := fun x c => (psq (F.frad t ht l hl) (cat nc x c)).trans_eq (qf_bl _ _ (R11 t l) (R12 t l) (R22 t l) x c)
  --> P : ∀ (x c : ℕ → ℝ), 0 ≤ qf nc nc (R11 t l) x x + qf nc (cnt t l - cnt t (l + 1)) (R12 t l) x c + qf (cnt t l - cnt t (l + 1)) (cnt t l - cnt t (l + 1)) (R22 t l) c c
  have I (i) (hi : i<cnt t l-cnt t (l+1)) := (F.cl ht hl (i:=cnt t (l+1)+i)).1 (by simp; /-> i : ℕ;  hi : i < cnt t l - cnt t (l + 1)  ⊢ cnt t (l + 1) + i < cnt t l -/ omega)
  --> I : ∀ i < cnt t l - cnt t (l + 1), cnt t (l + 1) + i < cnt t 0 ∧ lv t (cnt t (l + 1) + i) = l
  unfold R11 R12 R22 at P
  simp only [sum_Ico_eq_sum_range]
  --> ⊢ … ≤ … + ∑ k ∈ range (cnt t l - cnt t (l + 1)), ∑ k_1 ∈ range (cnt t l - cnt t (l + 1)), cc t ψ m (cnt t (l + 1) + k) * Vt t (cnt t (l + 1) + k) (cnt t (l + 1) + k_1) * cc t ψ m (cnt t (l + 1) + k_1)
  generalize cnt t l-cnt t (l+1) = n at *
  --> n : ℕ;  O : ∀ (x : ℕ → ℝ), 0 ≤ qf n n … x x
  --> P : ∀ (x c : ℕ → ℝ), 0 ≤ qf nc nc (fun k j => (if k = j then ep t * dlN t l k / vv t k else 0) - Ga t l k j + ∑ i ∈ range n, E1 t (cnt t (l + 1) + i) k * E1 t (cnt t (l + 1) + i) j) x x + qf nc n (fun k i => -2 * E1 t (cnt t (l + 1) + i) k) x c + qf n n (fun i j => ↑(if i = j then 1 else 0) + Vt t (cnt t (l + 1) + i) (cnt t (l + 1) + j) / ep t) c c
  --> I : ∀ i < n, cnt t (l + 1) + i < cnt t 0 ∧ lv t (cnt t (l + 1) + i) = l
  --> ⊢ … ≤ … + ∑ k ∈ range n, ∑ k_1 ∈ range n, …
  generalize cnt t (l+1) = o at *
  --> o : ℕ
  --> O : ∀ (x : ℕ → ℝ), 0 ≤ qf n n (fun i j => ↑(if i = j then 1 else 0) - one 1 0 t (o + i) (o + j)) x x
  --> P : ∀ (x c : ℕ → ℝ), 0 ≤ qf nc nc (fun k j => … + ∑ i ∈ range n, E1 t (o + i) k * E1 t (o + i) j) x x + qf nc n (fun k i => -2 * E1 t (o + i) k) x c + qf n n (fun i j => ↑(if i = j then 1 else 0) + Vt t (o + i) (o + j) / ep t) c c
  --> I : ∀ i < n, o + i < cnt t 0 ∧ lv t (o + i) = l
  --> ⊢ … ≤ … + ∑ k ∈ range n, ∑ k_1 ∈ range n, cc t ψ m (o + k) * Vt t (o + k) (o + k_1) * cc t ψ m (o + k_1)
  have e0 := (F.fat t ht).2.2.1
  --> e0 : 0 < ep t
  have r0 k h := (F.frr t ht k h).1
  --> r0 : ∀ k < nc, 0 ≤ rr t k
  have r1 k h := (F.frr t ht k h).2.1
  --> r1 : ∀ k < nc, rr t k < rr t (k + 1)
  have T {i a} (hi : i<n) (ha : a ∈ range (na 0 l)) : 0<tt a := F.tp ht two_pos (I i hi).1 (by rwa [(I i hi).2])
  let e k := tl (ev l (rr t k) (rr t (k+1)))
  let χ i := ∑ a ∈ range (na 0 l), Co 0 t (o+i) a • tl (vg l (tt a))
  have eL k h := ev_L l (r0 k h) (r1 k h)
  --> eL : ∀ k < nc, MemLp (ev l (rr t k) (rr t (k + 1))) 2 mu
  have vL := (pv_E h (l,m)).L
  --> vL : MemLp (pv ψ (l, m)) 2 mu
  have dN (k) : dlN t l k = dl l (rr t k) (rr t (k+1)) := rfl
  have g1 (k) (hk : k<nc) (j) (hj : j<nc) : ⟪e k,e j⟫ = Ga t l k j := by
    rcases lt_trichotomy k j with c|rfl|c
    --> c : k < j
    · rw [real_inner_comm,tl_i (eL j hj) (eL k hk),ev_off l (r0 k hk) (r1 k hk) (F.rmono ht c hj.le) (r1 j hj)]; /-> ⊢ dl l (rr t k) (rr t (k + 1)) * ((rr t (j + 1) - rr t j) / (2 * ↑l + 1)) = Ga t l k j -/ simp [Ga,c.ne,c.le,dN]
    --> hj : k < nc  ⊢ ⟪e k, e k⟫ = Ga t l k k
    · rw [tl_i (eL k hk) (eL k hk),ev_dg l (r0 k hk) (r1 k hk),Ga,if_pos rfl]; /-> ⊢ dg l (rr t k) (rr t (k + 1)) = dgN l (rr t k) (rr t (k + 1)) -/ rfl
    --> c : j < k
    · rw [tl_i (eL k hk) (eL j hj),ev_off l (r0 j hj) (r1 j hj) (F.rmono ht c hk.le) (r1 k hk)]; /-> ⊢ dl l (rr t j) (rr t (j + 1)) * ((rr t (k + 1) - rr t k) / (2 * ↑l + 1)) = Ga t l k j -/ simp [Ga,c.ne',c.le,dN]
  have g2 (k) (hk : k<nc) (i) (hi : i<n) : ⟪e k,χ i⟫ = E1 t (o+i) k := by
    rw [E1,(I i hi).2,inner_sum]; refine sum_congr rfl fun a ha => ?_
    --> a : ℕ;  ha : a ∈ range (na 0 l)
    --> ⊢ ⟪e k, Co 0 t (o + i) a • tl (vg l (tt a))⟫ = Co 0 t (o + i) a * E0 t l k a
    have t0 := T hi ha
    --> t0 : 0 < tt a
    rw [real_inner_smul_right,tl_i (eL k hk) (vg_L t0 l),ev_vg l (r0 k hk) (r1 k hk) t0,E0,igM_e,igM_e]
    --> ⊢ Co 0 t (o + i) a * (ig l (tt a) (rr t k) - ig l (tt a) (rr t (k + 1))) = Co 0 t (o + i) a * clamp 16 (ig l (tt a) (rr t k) - ig l (tt a) (rr t (k + 1))) (dlN t l k / √(tt a) ^ (2 * l + 3))
    have c (n) {x u : ℝ} (a : 0 ≤ x) (b : x ≤ u) : clamp n x u = x := by
      induction n with
      --> O : ∀ (x : ℕ → ℝ), 0 ≤ qf n n (fun i j => ↑(if i = j then 1 else 0) - one 1 0 t (o + i) (o + j)) x x
      --> P : ∀ (x c : ℕ → ℝ), 0 ≤ qf nc nc (fun k j => … + ∑ i ∈ range n, E1 t (o + i) k * E1 t (o + i) j) x x + qf nc n (fun k i => -2 * E1 t (o + i) k) x c + qf n n … c c
      --> I : ∀ i < n, o + i < cnt t 0 ∧ lv t (o + i) = l
      --> T : ∀ {i a : ℕ}, i < n → a ∈ range (na 0 l) → 0 < tt a;  hi : i < n  ⊢ clamp 0 x u = x
      | zero => rw [clamp]; /-> ⊢ (if 0 = 0 then x else max 0 (min u (clamp (0 - 1) x u))) = x -/ simp
      --> ih : clamp n x u = x  ⊢ clamp (n + 1) x u = x
      | succ n ih => rw [clamp]; /-> ⊢ (if n + 1 = 0 then x else max 0 (min u (clamp (n + 1 - 1) x u))) = x -/ simp [ih,a,b]
    obtain ⟨r,hr,q⟩ := exists_ratio_hasDerivAt_eq_ratio_slope _ _ (r1 k hk) (fun r _ => (ig_d t0 l r).continuousAt.continuousWithinAt) (fun r _ => ig_d t0 l r) _ _ (fun r _ => (dl_d l (rr t k) r).continuousAt.continuousWithinAt) (fun r _ => dl_d l (rr t k) r)
    --> r : ℝ;  hr : r ∈ Set.Ioo (rr t k) (rr t (k + 1))
    --> q : (dl l (rr t k) (rr t (k + 1)) - dl l (rr t k) (rr t k)) * -(r ^ (l + 1) * (r ^ l * hh 0 l (tt a) r)) = (ig l (tt a) (rr t (k + 1)) - ig l (tt a) (rr t k)) * r ^ (2 * l + 1)
    have rp := (r0 k hk).trans_lt hr.1
    --> rp : 0 < r
    have dp := dl_p l (r0 k hk) (r1 k hk)
    --> dp : 0 < dl l (rr t k) (rr t (k + 1))
    rw [show dl l (rr t k) (rr t k) = 0 by simp [dl]] at q
    --> q : (dl l (rr t k) (rr t (k + 1)) - 0) * … = …
    have : ig l (tt a) (rr t k)-ig l (tt a) (rr t (k+1)) = dl l (rr t k) (rr t (k+1))*hh 0 l (tt a) r := mul_right_cancel₀ (pow_pos rp (2*l+1)).ne' (by linear_combination q)
    rw [this,hh,c _ (by positivity)]
    --> ⊢ dl l (rr t k) (rr t (k + 1)) * (rexp (-(r ^ 2 / tt a)) / √(tt a) ^ (2 * l + 3)) ≤ dlN t l k / √(tt a) ^ (2 * l + 3)
    rw [dN,← mul_div_assoc]; gcongr; /-> ⊢ dl l (rr t k) (rr t (k + 1)) * rexp (-(r ^ 2 / tt a)) ≤ dl l (rr t k) (rr t (k + 1)) -/ exact mul_le_of_le_one_right dp.le (by simp; /-> ⊢ 0 ≤ r ^ 2 / tt a -/ positivity)
  have g3 (i) (hi : i<n) (j) (hj : j<n) : ⟪χ i,χ j⟫ = one 1 0 t (o+i) (o+j) := by
    rw [one,(I i hi).2,(I j hj).2,if_pos rfl,inner_sum]
    --> ⊢ ∑ i_1 ∈ range (na 0 l), ⟪χ i, Co 0 t (o + j) i_1 • tl (vg l (tt i_1))⟫ = gmN l * ∑ b ∈ range (na 0 l), Co 0 t (o + j) b * ∑ a ∈ range (na 0 l), Co 0 t (o + i) a * hz 1 l a b
    simp only [χ,sum_inner,mul_sum,real_inner_smul_left,real_inner_smul_right]; congr! 2 with b hb a ha
    --> b : ℕ;  hb : b ∈ range (na 0 l);  a : ℕ;  ha : a ∈ range (na 0 l)
    --> ⊢ Co 0 t (o + j) b * (Co 0 t (o + i) a * ⟪tl (vg l (tt a)), tl (vg l (tt b))⟫) = gmN l * (Co 0 t (o + j) b * (Co 0 t (o + i) a * hz 1 l a b))
    rw [tl_i (vg_L (T hi ha) l) (vg_L (T hi hb) l),vg_i (T hi ha) (T hi hb),hz_e,gmN_e]; simp [hh,gm]; /-> ⊢ Co 0 t (o + j) b * (Co 0 t (o + i) a * (4 * ((↑l + 3 / 2) * gm l) / √(tt a + tt b) ^ (2 * l + 5))) = gm l * (Co 0 t (o + j) b * (Co 0 t (o + i) a * ((4 * ↑l + 6) * (√(tt a + tt b) ^ (2 * (l + 1) + 3))⁻¹))) -/ ring
  have g4 (i) (hi : i<n) : ⟪χ i,tl (pv ψ (l,m))⟫ = cc t ψ m (o+i) := by
    simp only [χ,cc,fn,(I i hi).2,sum_inner,map_sum,LinearMap.sum_apply]; congr! 1 with a ha
    --> a : ℕ;  ha : a ∈ range (na 0 l)
    --> ⊢ ⟪Co 0 t (o + i) a • tl (vg l (tt a)), tl (pv ψ (l, m))⟫ = (ip (K (Co 0 t (o + i) a • GG l m (tt a)))) ψ
    rw [real_inner_smul_left,tl_i (vg_L (T hi ha) l) vL,vg_pv h (T hi ha)]; /-> ⊢ Co 0 t (o + i) a * (ip (K (GG l m (tt a)))) ψ = (ip (K (Co 0 t (o + i) a • GG l m (tt a)))) ψ -/ simp
  have := hil nc n e χ (tl (pv ψ (l,m))) (fun k => ep t*dlN t l k/vv t k) (fun i j => Vt t (o+i) (o+j)/ep t)
    (fun k hk => (div_pos (mul_pos e0 (dl_p l (r0 k hk) (r1 k hk))) (F.frr t ht k hk).2.2.1).ne')
    (fun c => by rw [qf_cg g3]; simpa [qf_sub,qf_dg] using O c) (fun x c => by
      --> x c : ℕ → ℝ
      --> ⊢ 0 ≤ ∑ k ∈ range nc, ep t * dlN t l k / vv t k * x k ^ 2 - qf nc nc (fun k j => ⟪e k, e j⟫) x x + ∑ i ∈ range n, (∑ k ∈ range nc, ⟪e k, χ i⟫ * x k) ^ 2 - 2 * qf nc n (fun k i => ⟪e k, χ i⟫) x c + ∑ i ∈ range n, c i ^ 2 + qf n n (fun i j => Vt t (o + i) (o + j) / ep t) c c
      have := P x c
      --> this : 0 ≤ qf nc nc (fun k j => (if k = j then ep t * dlN t l k / vv t k else 0) - Ga t l k j + ∑ i ∈ range n, E1 t (o + i) k * E1 t (o + i) j) x x + qf nc n (fun k i => -2 * E1 t (o + i) k) x c + qf n n (fun i j => ↑(if i = j then 1 else 0) + Vt t (o + i) (o + j) / ep t) c c
      simp only [Nat.cast_ite,Nat.cast_one,Nat.cast_zero,qf_add,qf_sub,qf_mul,qf_dg,qf_zz,one_mul] at this
      --> this : 0 ≤ ∑ i ∈ range nc, ep t * dlN t l i / vv t i * x i ^ 2 - qf nc nc (Ga t l) x x + ∑ k ∈ range n, (∑ i ∈ range nc, E1 t (o + k) i * x i) ^ 2 + -2 * qf nc n (fun i j => E1 t (o + j) i) x c + (∑ x ∈ range n, c x ^ 2 + qf n n (fun i j => Vt t (o + i) (o + j) / ep t) c c)
      rw [qf_cg g1,qf_cg g2]; rw [sum_congr (f:=fun i => (∑ k ∈ range nc, ⟪e k,χ i⟫*x k)^2) rfl fun i hi => congrArg (·^2) (sum_congr rfl fun k hk => congrArg (·*x k) (g2 k (mem_range.1 hk) i (mem_range.1 hi)))]; /-> ⊢ 0 ≤ … - qf nc nc (Ga t l) x x + ∑ i ∈ range n, (∑ k ∈ range nc, E1 t (o + i) k * x k) ^ 2 - 2 * qf nc n (fun i j => E1 t (o + j) i) x c + ∑ i ∈ range n, c i ^ 2 + … -/ linear_combination this)
  --> this : ∑ k ∈ range nc, ⟪e k, tl (pv ψ (l, m))⟫ ^ 2 / (ep t * dlN t l k / vv t k) ≤ ⟪tl (pv ψ (l, m)), tl (pv ψ (l, m))⟫ + qf n n (fun i j => Vt t (o + i) (o + j) / ep t) (fun i => ⟪χ i, tl (pv ψ (l, m))⟫) fun i => ⟪χ i, tl (pv ψ (l, m))⟫
  have := mul_le_mul_of_nonneg_left this e0.le
  --> this : ep t * … ≤ ep t * (… + …)
  rw [mul_add,tl_i vL vL] at this; simp only [qf,mul_sum,← sq] at this
  --> this : ∑ i ∈ range nc, ep t * (⟪e i, tl (pv ψ (l, m))⟫ ^ 2 / (ep t * dlN t l i / vv t i)) ≤ ep t * ∫ (r : ℝ), pv ψ (l, m) r ^ 2 ∂mu + ∑ x ∈ range n, ∑ i ∈ range n, ep t * (⟪χ x, tl (pv ψ (l, m))⟫ * (Vt t (o + x) (o + i) / ep t) * ⟪χ i, tl (pv ψ (l, m))⟫)
  refine le_trans (le_of_eq (sum_congr rfl fun k hk => ?_)) (this.trans_eq ?_)
  --> k : ℕ;  hk : k ∈ range nc  ⊢ … = ep t * (⟪e k, tl (pv ψ (l, m))⟫ ^ 2 / (ep t * dlN t l k / vv t k))
  · rw [mem_range] at hk
    --> hk : k < nc
    rw [tl_i (eL k hk) vL,ev_f l (r0 k hk) (r1 k hk) (pw_D ψ (l,m)) (v:=pv ψ (l,m)) (fun _ => rfl) (pv_E h _).1 vL (tendsto_const_nhds.congr' ((pw_E h (l,m)).2.mono fun r h => by simp [h])),dN]; /-> ⊢ … = ep t * ((∫ (r : ℝ) in rr t k..rr t (k + 1), r ^ (l + 1) * pw ψ (l, m) r) ^ 2 / (ep t * dl l (rr t k) (rr t (k + 1)) / vv t k)) -/ field_simp
  --> ⊢ … + ∑ x ∈ range n, ∑ i ∈ range n, ep t * (⟪χ x, tl (pv ψ (l, m))⟫ * (Vt t (o + x) (o + i) / ep t) * ⟪χ i, tl (pv ψ (l, m))⟫) = ep t * ∫ (r : ℝ), pv ψ (l, m) r ^ 2 ∂mu + …
  · congr! 3 with i hi j hj; rw [g4 i (mem_range.1 hi),g4 j (mem_range.1 hj)]; /-> i : ℕ;  hi : i ∈ range n;  j : ℕ;  hj : j ∈ range n  ⊢ ep t * (cc t ψ m (o + i) * (Vt t (o + i) (o + j) / ep t) * cc t ψ m (o + j)) = cc t ψ m (o + i) * Vt t (o + i) (o + j) * cc t ψ m (o + j) -/ field_simp
lemma VV_c {r} (h : 0<r) : (rr t nc<r ∧ VV t r = 0) ∨ ∃ k<nc, rr t k<r ∧ r ≤ rr t (k+1) ∧ VV t r = vv t k/r := by
  by_cases c : rr t nc<r
  --> c : rr t nc < r
  · exact .inl ⟨c,sum_eq_zero fun k hk => Set.indicator_of_notMem (fun h => by linarith [h.2,F.rmono ht (j:=k+1) (mem_range.1 hk) le_rfl]) _⟩
  --> c : ¬rr t nc < r
  obtain ⟨k,hk,a⟩ : ∃ k<nc, r ∈ Set.Ioc (rr t k) (rr t (k+1)) := by
    generalize nc = n at c
    --> n : ℕ;  c : ¬rr t n < r  ⊢ ∃ k < n, r ∈ Set.Ioc (rr t k) (rr t (k + 1))
    induction n with
    --> c : ¬rr t 0 < r  ⊢ ∃ k < 0, r ∈ Set.Ioc (rr t k) (rr t (k + 1))
    | zero => rw [(F.fat t ht).2.2.2.2] at c; /-> c : ¬0 < r -/ contradiction
    --> ih : ¬rr t n < r → ∃ k < n, r ∈ Set.Ioc (rr t k) (rr t (k + 1));  c : ¬rr t (n + 1) < r
    --> ⊢ ∃ k < n + 1, r ∈ Set.Ioc (rr t k) (rr t (k + 1))
    | succ n ih => by_cases d : rr t n<r; exact ⟨n,by omega,d,not_lt.1 c⟩; obtain ⟨k,a,b⟩ := ih d; /-> d : ¬rr t n < r;  k : ℕ;  a : k < n;  b : r ∈ Set.Ioc (rr t k) (rr t (k + 1)) -/ exact ⟨k,by omega,b⟩
  refine .inr ⟨k,hk,a.1,a.2,(sum_eq_single_of_mem k (mem_range.2 hk) fun j hj e => Set.indicator_of_notMem (fun b => ?_) _).trans (Set.indicator_of_mem a _)⟩
  --> j : ℕ;  hj : j ∈ range nc;  e : j ≠ k;  b : r ∈ Set.Ioc (rr t j) (rr t (j + 1))  ⊢ False
  rcases e.lt_or_gt with e|e
  --> e : j < k
  · linarith [a.1,b.2,F.rmono ht (j:=j+1) e hk.le]
  --> e : k < j
  · linarith [a.2,b.1,F.rmono ht (j:=k+1) e (mem_range.1 hj).le]
lemma atom {ψ : Sch} (h : HasCompactSupport ψ) (i : Integrable fun x => VV t ‖x‖*ψ x^2) : ∫ x, VV t ‖x‖*ψ x^2 ≤ (ep t+Numerics.eq t)*ip (K ψ) ψ+af t (Vt t) ψ := by
  obtain ⟨L0,L1,e0,e1,z⟩ := F.fat t ht
  --> L0 : 0 < nl t;  L1 : nl t ≤ 18;  e0 : 0 < ep t;  e1 : 0 < eq t;  z : rr t 0 = 0
  have e (p r) : r^2*VV t r*pw ψ p r^2 = ∑ k ∈ range nc, (Set.Ioc (rr t k) (rr t (k+1))).indicator (fun r => vv t k*(r*pw ψ p r^2)) r := by
    rw [VV,mul_sum,sum_mul]; congr! 1; simp only [Set.indicator_apply]; split_ifs
    --> a✝ : x✝ ∈ range nc;  h✝ : r ∈ Set.Ioc (rr t x✝) (rr t (x✝ + 1))
    --> ⊢ r ^ 2 * (vv t x✝ / r) * pw ψ p r ^ 2 = vv t x✝ * (r * pw ψ p r ^ 2)
    · by_cases r=0; simp [*]; /-> h✝ : ¬r = 0 -/ field_simp
    --> a✝ : x✝ ∈ range nc;  h✝ : r ∉ Set.Ioc (rr t x✝) (rr t (x✝ + 1))  ⊢ r ^ 2 * 0 * pw ψ p r ^ 2 = 0
    · simp
  have J (p k) : Integrable ((Set.Ioc (rr t k) (rr t (k+1))).indicator (fun r => vv t k*(r*pw ψ p r^2))) mu := (((pw_E h p).sq.mul continuous_id).I.const_mul _).indicator measurableSet_Ioc
  refine (waves h (nl t) L0 (by omega) (add_pos e0 e1).le (fun r r0 => ?_) i fun p => by simp only [e]; exact integrable_finset_sum _ fun k _ => J p k).trans ?_
  --> r : ℝ;  r0 : 0 < r  ⊢ r ^ 2 * VV t r ≤ (ep t + eq t) * (↑(nl t) * (↑(nl t) + 1))
  · rcases F.VV_c ht r0 with a|⟨k,hk,a,b,c⟩
    --> a : rr t nc < r ∧ VV t r = 0
    · rw [a.2,mul_zero]; /-> ⊢ 0 ≤ (ep t + eq t) * (↑(nl t) * (↑(nl t) + 1)) -/ positivity
    --> k : ℕ;  hk : k < nc;  a : rr t k < r;  b : r ≤ rr t (k + 1);  c : VV t r = vv t k / r
    · obtain ⟨_,_,v,_,w⟩ := F.frr t ht k hk
      --> left✝² : 0 ≤ rr t k;  left✝¹ : rr t k < rr t (k + 1);  v : 0 < vv t k
      --> left✝ : vv t k * ((rr t (k + 1) - rr t k) ^ 2 / (2 * rr t (k + 1))) ≤ eq t
      --> w : rr t (k + 1) * vv t k ≤ (ep t + eq t) * (↑(nl t) * (↑(nl t) + 1))
      refine le_trans ?_ w; rw [c]; field_simp; /-> ⊢ r ≤ rr t (k + 1) -/ exact b
  --> ⊢ (ep t + eq t) * (ip (K ψ)) ψ + ∑ p ∈ range (nl t) ×ˢ Ms, (∫ (r : ℝ), r ^ 2 * VV t r * pw ψ p r ^ 2 ∂mu - (ep t + eq t) * ∫ (r : ℝ), pv ψ p r ^ 2 ∂mu) ≤ …
  rw [add_le_add_iff_left,F.af_e ht,sum_product_right]; refine sum_le_sum fun m _ => ?_
  --> m : ℤ;  x✝ : m ∈ Ms
  --> ⊢ ∑ x ∈ range (nl t), (∫ (r : ℝ), r ^ 2 * VV t r * pw ψ (x, m) r ^ 2 ∂mu - (ep t + eq t) * ∫ (r : ℝ), pv ψ (x, m) r ^ 2 ∂mu) ≤ qf (cnt t 0) (cnt t 0) (Vt t) (cc t ψ m) (cc t ψ m)
  rw [qf,← sum_fiberwise_of_maps_to (s:=range (cnt t 0)) (g:=lv t) fun i hi => mem_range.2 (F.flv t ht i (mem_range.1 hi)).1]
  --> ⊢ … ≤ ∑ j ∈ range (nl t), ∑ i ∈ range (cnt t 0) with lv t i = j, ∑ j ∈ range (cnt t 0), cc t ψ m i * Vt t i j * cc t ψ m j
  refine sum_le_sum fun l hl => ?_
  --> l : ℕ;  hl : l ∈ range (nl t)
  --> ⊢ ∫ (r : ℝ), r ^ 2 * VV t r * pw ψ (l, m) r ^ 2 ∂mu - (ep t + eq t) * ∫ (r : ℝ), pv ψ (l, m) r ^ 2 ∂mu ≤ ∑ i ∈ range (cnt t 0) with lv t i = l, …
  rw [mem_range] at hl
  --> hl : l < nl t
  refine le_trans ?_ ((sub_le_iff_le_add'.2 (F.rad1 ht hl h m)).trans_eq (sum_congr (by ext; rw [F.cl ht hl]; simp) fun i hi => sum_subset (fun j a => mem_range.2 ((F.cl ht hl).1 a).1) fun j a b => by
    --> i : ℕ;  hi : i ∈ {i ∈ range (cnt t 0) | lv t i = l};  j : ℕ;  a : j ∈ range (cnt t 0)
    --> b : j ∉ Ico (cnt t (l + 1)) (cnt t l)  ⊢ cc t ψ m i * Vt t i j * cc t ψ m j = 0
    rw [Vt_k t i j (by rw [F.cl ht hl] at b; simp at hi a; omega)]; /-> ⊢ cc t ψ m i * 0 * cc t ψ m j = 0 -/ simp))
  --> ⊢ … ≤ ∑ k ∈ range nc, vv t k * ((∫ (r : ℝ) in rr t k..rr t (k + 1), r ^ (l + 1) * pw ψ (l, m) r) ^ 2 / dl l (rr t k) (rr t (k + 1))) - ep t * ∫ (r : ℝ), pv ψ (l, m) r ^ 2 ∂mu
  have c := (pv_E h (l,m)).1
  --> c : Continuous (pv ψ (l, m))
  have a : ∑ k ∈ range nc, ∫ r in rr t k..rr t (k+1), pv ψ (l,m) r^2 ≤ ∫ r, pv ψ (l,m) r^2 ∂mu := by
    rw [intervalIntegral.sum_integral_adjacent_intervals fun _ _ => cii,intervalIntegral.integral_of_le (F.rmono ht (Nat.zero_le _) le_rfl),z]
    --> ⊢ ∫ (x : ℝ) in Set.Ioc 0 (rr t nc), pv ψ (l, m) x ^ 2 ∂volume ≤ ∫ (r : ℝ), pv ψ (l, m) r ^ 2 ∂mu
    exact setIntegral_mono_set (pv_E h _).sq.I (.of_forall fun _ => sq_nonneg _) Set.Ioc_subset_Ioi_self.eventuallyLE
  rw [add_mul,add_comm (ep t*_),← sub_sub,sub_le_sub_iff_right,sub_le_iff_le_add]
  --> ⊢ … ≤ … + eq t * ∫ (r : ℝ), pv ψ (l, m) r ^ 2 ∂mu
  grw [← a]
  --> ⊢ … ≤ … + eq t * ∑ k ∈ range nc, ∫ (r : ℝ) in rr t k..rr t (k + 1), pv ψ (l, m) r ^ 2
  simp only [e]; rw [integral_finset_sum _ fun k _ => J _ k,mul_sum,← sum_add_distrib]
  --> ⊢ ∑ i ∈ range nc, ∫ (a : ℝ), (Set.Ioc (rr t i) (rr t (i + 1))).indicator (fun r => vv t i * (r * pw ψ (l, m) r ^ 2)) a ∂mu ≤ ∑ x ∈ range nc, (vv t x * ((∫ (r : ℝ) in rr t x..rr t (x + 1), r ^ (l + 1) * pw ψ (l, m) r) ^ 2 / dl l (rr t x) (rr t (x + 1))) + eq t * ∫ (r : ℝ) in rr t x..rr t (x + 1), pv ψ (l, m) r ^ 2)
  refine sum_le_sum fun k hk => ?_
  --> k : ℕ;  hk : k ∈ range nc
  --> ⊢ ∫ (a : ℝ), (Set.Ioc (rr t k) (rr t (k + 1))).indicator (fun r => vv t k * (r * pw ψ (l, m) r ^ 2)) a ∂mu ≤ vv t k * ((∫ (r : ℝ) in rr t k..rr t (k + 1), r ^ (l + 1) * pw ψ (l, m) r) ^ 2 / dl l (rr t k) (rr t (k + 1))) + eq t * ∫ (r : ℝ) in rr t k..rr t (k + 1), pv ψ (l, m) r ^ 2
  obtain ⟨r0,r1,v,w,_⟩ := F.frr t ht k (mem_range.1 hk)
  --> r0 : 0 ≤ rr t k;  r1 : rr t k < rr t (k + 1);  v : 0 < vv t k
  --> w : vv t k * ((rr t (k + 1) - rr t k) ^ 2 / (2 * rr t (k + 1))) ≤ eq t
  --> right✝ : rr t (k + 1) * vv t k ≤ (ep t + eq t) * (↑(nl t) * (↑(nl t) + 1))
  rw [setIntegral_indicator measurableSet_Ioc,Set.inter_eq_right.2 (Set.Ioc_subset_Ioi_self.trans (Set.Ioi_subset_Ioi r0)),← intervalIntegral.integral_of_le r1.le,intervalIntegral.integral_const_mul]
  --> ⊢ vv t k * ∫ (x : ℝ) in rr t k..rr t (k + 1), x * pw ψ (l, m) x ^ 2 ≤ …
  linear_combination vv t k*cellv l r0 r1 (pw_D ψ (l,m)) (v:=pv ψ (l,m)) (fun _ => rfl) c+mul_le_mul_of_nonneg_right w (intervalIntegral.integral_nonneg (μ:=volume) r1.le fun r _ => sq_nonneg (pv ψ (l,m) r))
end FL
lemma Ms_s (f : ℕ → ℝ) : ∑ m ∈ Ms, f m.natAbs = ∑ m ∈ range 19, wt m*f m := by
  rw [← sum_fiberwise_of_maps_to' (t:=range 19) fun m h => mem_range.2 ((mem_Ms m).1 h)]
  --> ⊢ ∑ j ∈ range 19, ∑ i ∈ Ms with i.natAbs = j, f j = ∑ m ∈ range 19, wt m * f m
  have : ∀ m ∈ range 19, #{i ∈ Ms | i.natAbs = m} = if m=0 then 1 else 2 := by decide +kernel
  exact sum_congr rfl fun m h => by simp [this m h,wt]
lemma erf_m : Monotone erf := fun a b h => by
  unfold erf; gcongr _*?_
  rw [← sub_nonneg,intervalIntegral.integral_interval_sub_left cii cii]; exact intervalIntegral.integral_nonneg h fun _ _ => (exp_pos _).le
lemma erf_1 {x} (h : 0 ≤ x) : erf x ≤ 1 := by
  have := setIntegral_mono_set (integrable_exp_neg_mul_sq one_pos).integrableOn (.of_forall fun _ => (exp_pos _).le) (Set.Ioc_subset_Ioi_self (a:=x) (b:=0)).eventuallyLE
  rw [integral_gaussian_Ioi] at this; simp only [neg_one_mul,div_one] at this
  rw [erf,intervalIntegral.integral_of_le h]; grw [this]; exact le_of_eq (by field_simp)
lemma rho_b (d : ℕ) {T a R : ℝ} (hT : 0<T) (ha : 0<a) (h : a ≤ R) : R^d*exp (-(R^2/T)) ≤ rho d T a := by
  have R0 := ha.trans_le h
  --> R0 : 0 < R
  simp only [rho]
  --> ⊢ R ^ d * rexp (-(R ^ 2 / T)) ≤ √(max (a ^ 2) (↑d * T / 2)) ^ d * rexp (-(max (a ^ 2) (↑d * T / 2) / T))
  have y0 : 0 < max (a^2) (d*T/2) := by positivity
  have k : (R^2-max (a^2) (d*T/2))*(d*T-2*max (a^2) (d*T/2)) ≤ 0 := by
    rcases le_total (a^2) (d*T/2) with c|c
    --> c : a ^ 2 ≤ ↑d * T / 2
    · rw [max_eq_right c]; /-> ⊢ (R ^ 2 - ↑d * T / 2) * (↑d * T - 2 * (↑d * T / 2)) ≤ 0 -/ linarith
    --> c : ↑d * T / 2 ≤ a ^ 2
    · rw [max_eq_left c]; /-> ⊢ (R ^ 2 - a ^ 2) * (↑d * T - 2 * a ^ 2) ≤ 0 -/ exact mul_nonpos_of_nonneg_of_nonpos (by nlinarith) (by linarith)
  generalize max (a^2) (d*T/2) = y at *
  --> y : ℝ;  y0 : 0 < y;  k : (R ^ 2 - y) * (↑d * T - 2 * y) ≤ 0
  --> ⊢ R ^ d * rexp (-(R ^ 2 / T)) ≤ √y ^ d * rexp (-(y / T))
  obtain ⟨s,s0,rfl⟩ : ∃ s, 0<s ∧ y=s^2 := ⟨√y,by positivity,(sq_sqrt y0.le).symm⟩
  --> ⊢ R ^ d * rexp (-(R ^ 2 / T)) ≤ √(s ^ 2) ^ d * rexp (-(s ^ 2 / T))
  have : R ≤ s*exp ((R^2-s^2)/(2*s^2)) := by grw [← add_one_le_exp]; field_simp; /-> ⊢ R * s * 2 ≤ R ^ 2 - s ^ 2 + s ^ 2 * 2 -/ nlinarith [sq_nonneg (R-s)]
  grw [pow_le_pow_left₀ R0.le this d]
  --> ⊢ (s * rexp ((R ^ 2 - s ^ 2) / (2 * s ^ 2))) ^ d * rexp (-(R ^ 2 / T)) ≤ √(s ^ 2) ^ d * rexp (-(s ^ 2 / T))
  rw [sqrt_sq s0.le,mul_pow,mul_assoc,← exp_nat_mul,← exp_add]; gcongr _*exp ?_; field_simp; /-> ⊢ ↑d * (R ^ 2 - s ^ 2) * T + -(R ^ 2 * s ^ 2 * 2) ≤ -(s ^ 4 * 2) -/ nlinarith
def XX (p c : ℕ) (m : ℤ) (R : ℝ) := ∑ k ∈ range (rk c m.natAbs), 2*ip (K (fs 0 (pa p) m (zv c m.natAbs k))) (tr (R • ee 2) (K (fs 0 (pb p) m fun j => zv c m.natAbs k (cnt (pa p) m.natAbs+j))))
def TT (p c g : ℕ) := ∑ m ∈ Ms, (dm p c m.natAbs+XX p c m (g*de p))
def NN (p c : ℕ) (m : ℤ) (R : ℝ) (ψ : Sch) := ∑ k ∈ range (rk c m.natAbs), ip (K (fs 0 (pa p) m (zv c m.natAbs k))+tr (R • ee 2) (K (fs 0 (pb p) m fun j => zv c m.natAbs k (cnt (pa p) m.natAbs+j)))) ψ^2
lemma fs_c (t m x ψ) : ip (K (fs 0 t m x)) ψ = ∑ i ∈ range (cnt t m.natAbs), x i*cc t ψ m i := by simp [fs,cc]
def QM (p : ℕ) (m : ℤ) (R : ℝ) (x y : ℕ → ℝ) := qf (cnt (pa p) m.natAbs) (cnt (pa p) m.natAbs) (Am (pa p) (pb p)) x x+qf (cnt (pb p) m.natAbs) (cnt (pb p) m.natAbs) (Am (pb p) (pa p)) y y+2*ka*ip (fs 1 (pa p) m x) (Kn 1 (tr (R • ee 2) (fs 1 (pb p) m y)))
def PA (t : ℕ) (a : Space) (ψ : Sch) := tr a (PF t (tr (-a) ψ))
def QQ (t u : ℕ) (a b : Space) (ψ : Sch) := af t (Am t u) (tr (-a) ψ)+af u (Am u t) (tr (-b) ψ)+2*ka*ip (K (PA t a ψ)) (PA u b ψ)
namespace FL
variable (F : FL)
include F
lemma scr_0 {t} (ht : t<3) (w) {r} (h : 0 ≤ r) : 0 ≤ scr t w r := sum_nonneg fun a k => mul_nonneg (F.fqq t ht a (mem_range.1 k)).1 (sub_nonneg.2 (erf_1 (by positivity)))
lemma scr_m {t} (ht : t<3) {w w' r r'} (h : 0 ≤ r') (k : r' ≤ r) (a : 0<w) (b : w ≤ w') : scr t w r ≤ scr t w' r' := sum_le_sum fun i hi => by
  --> ⊢ qq t i * ec (bb t i + w) r ≤ qq t i * ec (bb t i + w') r'
  obtain ⟨c,d⟩ := F.fqq t ht i (mem_range.1 hi)
  --> c : 0 ≤ qq t i;  d : 0 < bb t i
  have := h.trans k
  --> this : 0 ≤ r
  unfold ec; gcongr _*(1-?_); apply erf_m; /-> ⊢ r' / √(bb t i + w') ≤ r / √(bb t i + w) -/ gcongr
lemma UU_m {t u} (ht : t<3) (hu : u<3) {r r'} (h : 0<r') (k : r' ≤ r) : 0 ≤ UU t u r' ∧ UU t u r ≤ UU t u r' := by
  have q i hi := F.fqq u hu i (mem_range.1 hi)
  --> q : ∀ i ∈ range 8, 0 ≤ qq u i ∧ 0 < bb u i
  have := sum_nonneg fun i hi => mul_nonneg (q i hi).1 (F.scr_0 ht (bb u i) h.le)
  --> this : 0 ≤ ∑ i ∈ range 8, qq u i * scr t (bb u i) r'
  exact ⟨div_nonneg this h.le,div_le_div₀ this (sum_le_sum fun i hi => mul_le_mul_of_nonneg_left (F.scr_m ht h.le k (q i hi).2 le_rfl) (q i hi).1) h k⟩
lemma dc_e {t m} (ht : t<3) (hm : m ∈ Ms) (e c o) : dc e t c m.natAbs o = ∑ k ∈ range (rk c m.natAbs), ip (fs 0 t m fun j => zv c m.natAbs k (o+j)) (Kn e (fs 0 t m fun j => zv c m.natAbs k (o+j))) := by
  simp only [F.fs_1 ht e two_pos hm,qf]; rw [← sum_comm_cycle,dc]; congr! 2
  --> a✝¹ : x✝¹ ∈ range (cnt t m.natAbs);  a✝ : x✝ ∈ range (cnt t m.natAbs)
  --> ⊢ (if lv t x✝¹ = lv t x✝ then ZZ c m.natAbs (o + x✝¹) (o + x✝) * one e 0 t x✝¹ x✝ else 0) = ∑ z ∈ range (rk c m.natAbs), zv c m.natAbs z (o + x✝¹) * one e 0 t x✝¹ x✝ * zv c m.natAbs z (o + x✝)
  split_ifs with h
  --> h : lv t x✝¹ = lv t x✝
  --> ⊢ ZZ c m.natAbs (o + x✝¹) (o + x✝) * one e 0 t x✝¹ x✝ = ∑ z ∈ range (rk c m.natAbs), zv c m.natAbs z (o + x✝¹) * one e 0 t x✝¹ x✝ * zv c m.natAbs z (o + x✝)
  · rw [ZZ,sum_mul]; congr! 1; /-> a✝² : x✝² ∈ range (cnt t m.natAbs);  h : lv t x✝² = lv t x✝¹;  a✝ : x✝ ∈ range (rk c m.natAbs)  ⊢ zv c m.natAbs x✝ (o + x✝²) * zv c m.natAbs x✝ (o + x✝¹) * one e 0 t x✝² x✝¹ = zv c m.natAbs x✝ (o + x✝²) * one e 0 t x✝² x✝¹ * zv c m.natAbs x✝ (o + x✝¹) -/ ring
  --> h : ¬lv t x✝¹ = lv t x✝
  --> ⊢ 0 = ∑ z ∈ range (rk c m.natAbs), zv c m.natAbs z (o + x✝¹) * one e 0 t x✝¹ x✝ * zv c m.natAbs z (o + x✝)
  · simp [one,h]
lemma side {t m} (ht : t<3) (hm : m ∈ Ms) {c A} {d : ℕ → ℝ} (h : psd (cnt t m.natAbs) fun i j => ZZ c m.natAbs i j-(A i j+if i=j then ka*d i else 0)) :
    Good (fun ψ => qf (cnt t m.natAbs) (cnt t m.natAbs) A (cc t ψ m) (cc t ψ m)+ka*∑ i ∈ range (cnt t m.natAbs), d i*cc t ψ m i^2) (dc 2 t c m.natAbs 0) := by
  refine (Good.sum (range (rk c m.natAbs)) fun k _ => Good.one (K (fs 0 t m (zv c m.natAbs k))) zero_le_one).mono (fun ψ => ?_) (by simp [F.dc_e ht hm,Kn,K_s])
  --> ψ : Sch  ⊢ … ≤ ∑ i ∈ range (rk c m.natAbs), 1 * (ip (K (fs 0 t m (zv c m.natAbs i)))) ψ ^ 2
  simpa only [qf_sub,qf_add,qf_dg,ZZ,qf_zz,one_mul,fs_c,sub_nonneg,mul_sum,mul_assoc] using psq h (cc t ψ m)
variable {p : ℕ} (hp : p<5)
include hp
lemma far {R} (h : nn p*de p ≤ R) : Good (fun ψ => ∑ m ∈ Ms, QM p m R (cc (pa p) ψ m) (cc (pb p) (tr (-(R • ee 2)) ψ) m)) (bd p) := by
  obtain ⟨ht,hu,d0,s0,n0⟩ := F.fpp p hp
  --> ht : pa p < 3;  hu : pb p < 3;  d0 : 0 < de p;  s0 : 0 < ss p;  n0 : 0 < nn p
  have a0 : 0<nn p*de p := by positivity
  have R0 := a0.trans_le h
  --> R0 : 0 < R
  refine (Good.sum Ms fun m hm => (F.side ht hm (F.fta p hp _ ((mem_Ms m).1 hm))).add ((F.side hu hm (F.ftb p hp _ ((mem_Ms m).1 hm))).mv (.refl _ _) (R • ee 2))).mono (fun ψ => sum_le_sum fun m hm => ?_) ((Ms_s _).trans_le (F.ftc p hp))
  --> ψ : Sch;  m : ℤ;  hm : m ∈ Ms  ⊢ (long)
  rw [show ro (.refl _ _) (tr (-(R • ee 2)) ψ) = tr (-(R • ee 2)) ψ from rfl,QM,F.fs_o ht hu 1 one_lt_two hm hm,if_pos rfl]
  generalize cc (pa p) ψ m = x; generalize cc (pb p) _ m = y
  --> x y : ℕ → ℝ  ⊢ (long)
  rw [mem_Ms] at hm; generalize m.natAbs = m at *
  --> m : ℕ;  hm : m < 19  ⊢ (long)
  suffices 2*qf (cnt (pa p) m) (cnt (pb p) m) (ov 1 1 (pa p) (pb p) m R) x y ≤ ∑ i ∈ range (cnt (pa p) m), (∑ k ∈ range (cnt (pb p) m), Tb p m i k)*x i^2+∑ i ∈ range (cnt (pb p) m), (∑ k ∈ range (cnt (pa p) m), Tb p m k i)*y i^2 by have k := F.fka; /-> this : 2 * qf (cnt (pa p) m) (cnt (pb p) m) (ov 1 1 (pa p) (pb p) m R) x y ≤ ∑ i ∈ range (cnt (pa p) m), (∑ k ∈ range (cnt (pb p) m), Tb p m i k) * x i ^ 2 + ∑ i ∈ range (cnt (pb p) m), (∑ k ∈ range (cnt (pa p) m), Tb p m k i) * y i ^ 2;  k : 0 < ka  ⊢ (long) -/ linear_combination ka*this
  simp only [sum_mul]; rw [sum_comm (s:=range (cnt (pb p) m))]; simp only [qf,mul_sum,← sum_add_distrib]
  --> ⊢ ∑ x_1 ∈ range (cnt (pa p) m), ∑ i ∈ range (cnt (pb p) m), 2 * (x x_1 * ov 1 1 (pa p) (pb p) m R x_1 i * y i) ≤ ∑ x_1 ∈ range (cnt (pa p) m), ∑ x_2 ∈ range (cnt (pb p) m), (Tb p m x_1 x_2 * x x_1 ^ 2 + Tb p m x_1 x_2 * y x_2 ^ 2)
  refine sum_le_sum fun i hi => sum_le_sum fun j hj => ?_
  --> i : ℕ;  hi : i ∈ range (cnt (pa p) m);  j : ℕ;  hj : j ∈ range (cnt (pb p) m)
  --> ⊢ 2 * (x i * ov 1 1 (pa p) (pb p) m R i j * y j) ≤ Tb p m i j * x i ^ 2 + Tb p m i j * y j ^ 2
  suffices |ov 1 1 (pa p) (pb p) m R i j| ≤ Tb p m i j by
    --> this : |ov 1 1 (pa p) (pb p) m R i j| ≤ Tb p m i j
    obtain ⟨a,b⟩ := abs_le.1 this; /-> a : -Tb p m i j ≤ ov 1 1 (pa p) (pb p) m R i j;  b : ov 1 1 (pa p) (pb p) m R i j ≤ Tb p m i j -/ linear_combination (x i+y j)^2/2*b+(x i-y j)^2/2*a
  have S (s : Finset ℕ) (c f g : ℕ → ℝ) (h : ∀ i ∈ s, |f i| ≤ g i) : |∑ i ∈ s, c i*f i| ≤ ∑ i ∈ s, |c i| *g i := (abs_sum_le_sum_abs _ _).trans (sum_le_sum fun i k => by rw [abs_mul]; /-> hi : i✝ ∈ range (cnt (pa p) m);  s : Finset ℕ;  c f g : ℕ → ℝ;  h : ∀ i ∈ s, |f i| ≤ g i;  k : i ∈ s  ⊢ |c i| * |f i| ≤ |c i| * g i -/ grw [h i k])
  simp only [Tb,cfN_e]; refine S _ _ _ _ fun s hs => ?_
  --> s : ℕ;  hs : s ∈ range (min (lv (pa p) i) (lv (pb p) j) + 1)
  --> ⊢ |R ^ (lv (pa p) i - s + (lv (pb p) j - s)) * ∑ b ∈ range (na 1 (lv (pb p) j)), Co 1 (pb p) j b * ∑ a ∈ range (na 1 (lv (pa p) i)), Co 1 (pa p) i a * hh 1 (lv (pa p) i + (lv (pb p) j - s)) (tt a + tt b) R| ≤ rh2 p i j s
  simp only [rh2,if_pos (mem_range.1 hs)]
  --> ⊢ … ≤ ∑ b ∈ range (na 1 (lv (pb p) j)), |Co 1 (pb p) j b| * ∑ a ∈ range (na 1 (lv (pa p) i)), |Co 1 (pa p) i a| * rh1 p (lv (pa p) i) (lv (pb p) j) s a b
  rw [mul_sum]; simp only [mul_left_comm (R^_)]; refine S _ _ _ _ fun b hb => ?_
  --> b : ℕ;  hb : b ∈ range (na 1 (lv (pb p) j))
  --> ⊢ |R ^ (lv (pa p) i - s + (lv (pb p) j - s)) * ∑ a ∈ range (na 1 (lv (pa p) i)), Co 1 (pa p) i a * hh 1 (lv (pa p) i + (lv (pb p) j - s)) (tt a + tt b) R| ≤ ∑ a ∈ range (na 1 (lv (pa p) i)), |Co 1 (pa p) i a| * rh1 p (lv (pa p) i) (lv (pb p) j) s a b
  rw [mul_sum]; simp only [mul_left_comm (R^_)]; refine S _ _ _ _ fun a ha => ?_
  --> a : ℕ;  ha : a ∈ range (na 1 (lv (pa p) i))
  --> ⊢ |R ^ (lv (pa p) i - s + (lv (pb p) j - s)) * hh 1 (lv (pa p) i + (lv (pb p) j - s)) (tt a + tt b) R| ≤ rh1 p (lv (pa p) i) (lv (pb p) j) s a b
  have T := add_pos (F.tp ht one_lt_two ((F.ci ht hm).1 (mem_range.1 hi)).1 ha) (F.tp hu one_lt_two ((F.ci hu hm).1 (mem_range.1 hj)).1 hb)
  --> T : 0 < tt a + tt b
  rw [rh1,Nat.add_sub_assoc (by simp at hs; /-> hs : s ≤ lv (pa p) i ∧ s ≤ lv (pb p) j  ⊢ s ≤ lv (pb p) j -/ omega)]
  --> ⊢ … ≤ ↑(4 * (lv (pa p) i + (lv (pb p) j - s)) + 6) * PP (lv (pa p) i + (lv (pb p) j - s) + 1) a b * rh p (lv (pa p) i - s + (lv (pb p) j - s)) a b + 4 * PP (lv (pa p) i + (lv (pb p) j - s) + 2) a b * rh p (lv (pa p) i - s + (lv (pb p) j - s) + 2) a b
  generalize lv (pa p) i+_ = n; generalize lv (pa p) i-s+_ = d
  --> n d : ℕ
  --> ⊢ |R ^ d * hh 1 n (tt a + tt b) R| ≤ ↑(4 * n + 6) * PP (n + 1) a b * rh p d a b + 4 * PP (n + 2) a b * rh p (d + 2) a b
  simp only [rh,PP,hh]; grw [← rho_b _ T a0 h,← rho_b _ T a0 h]
  --> ⊢ |R ^ d * ((4 * ↑n + 6) * (rexp (-(R ^ 2 / (tt a + tt b))) / √(tt a + tt b) ^ (2 * (n + 1) + 3)) - 4 * R ^ 2 * (rexp (-(R ^ 2 / (tt a + tt b))) / √(tt a + tt b) ^ (2 * (n + 2) + 3)))| ≤ ↑(4 * n + 6) * (1 / √(tt a + tt b) ^ (2 * (n + 1) + 3)) * (R ^ d * rexp (-(R ^ 2 / (tt a + tt b)))) + 4 * (1 / √(tt a + tt b) ^ (2 * (n + 2) + 3)) * (R ^ (d + 2) * rexp (-(R ^ 2 / (tt a + tt b))))
  rw [mul_sub]; grw [abs_sub]; rw [abs_of_pos (by positivity),abs_of_pos (by positivity)]; push_cast; /-> ⊢ R ^ d * ((4 * ↑n + 6) * …) + R ^ d * (4 * R ^ 2 * …) ≤ (4 * ↑n + 6) * … * … + … -/ exact le_of_eq (by ring)
lemma node {g m} (hg : g<nn p+1) (hm : m ∈ Ms) (R : ℝ) (ψ) {x y} (hx : x = cc (pa p) ψ m) (hy : y = cc (pb p) (tr (-(R • ee 2)) ψ) m) :
    QM p m (g*de p) x y+ka*(de p^2/8*(ss p*ip (fs 1 (pa p) m x) (Kn 2 (fs 1 (pa p) m x))+ip (fs 1 (pb p) m y) (Kn 2 (fs 1 (pb p) m y))/ss p)) ≤ NN p (ce p g) m R ψ := by
  obtain ⟨ht,hu,_⟩ := F.fpp p hp
  --> ht : pa p < 3;  hu : pb p < 3;  right✝ : 0 < de p ∧ 0 < ss p ∧ 0 < nn p
  obtain ⟨a,b,_⟩ := F.fgp p hp g hg
  --> a : gp (off p + g) = p;  b : gk (off p + g) = g;  right✝ : zp (ce p g) = p
  have := psq (F.fnode p hp g hg _ ((mem_Ms m).1 hm)) (cat (cnt (pa p) m.natAbs) x y)
  --> this : 0 ≤ qf (cnt (pa p) m.natAbs + cnt (pb p) m.natAbs) (cnt (pa p) m.natAbs + cnt (pb p) m.natAbs) (fun i j => ZZ (ce p g) m.natAbs i j - MM p g m.natAbs (cnt (pa p) m.natAbs) i j) (cat (cnt (pa p) m.natAbs) x y) (cat (cnt (pa p) m.natAbs) x y)
  rw [qf_sub,sub_nonneg] at this
  --> this : qf … … (MM p g m.natAbs (cnt (pa p) m.natAbs)) (cat (cnt (pa p) m.natAbs) x y) (cat (cnt (pa p) m.natAbs) x y) ≤ qf (cnt (pa p) m.natAbs + cnt (pb p) m.natAbs) (cnt (pa p) m.natAbs + cnt (pb p) m.natAbs) (ZZ (ce p g) m.natAbs) (cat (cnt (pa p) m.natAbs) x y) (cat (cnt (pa p) m.natAbs) x y)
  refine le_trans (le_of_eq (Eq.trans ?_ (qf_bl _ _ (MA p) (M12 p g m.natAbs) (MB p) x y).symm)) (this.trans_eq ?_)
  --> ⊢ … = qf (cnt (pa p) m.natAbs) (cnt (pa p) m.natAbs) (MA p) x x + qf (cnt (pa p) m.natAbs) (cnt (pb p) m.natAbs) (M12 p g m.natAbs) x y + qf (cnt (pb p) m.natAbs) (cnt (pb p) m.natAbs) (MB p) y y
  · have e (m i j) : OO (off p+g) (pb p) m i j (lv (pa p) i) (lv (pb p) j) = ov 1 1 (pa p) (pb p) m (g*de p) i j := by
      refine sum_congr rfl fun s _ => ?_
      --> s : ℕ;  x✝ : s ∈ range (min (lv (pa p) i) (lv (pb p) j) + 1)  ⊢ (long)
      split_ifs with c; swap; /-> c : ¬m ≤ s  ⊢ 0 = cf m s (lv (pa p) i) (lv (pb p) j) * ((↑g * de p) ^ (lv (pa p) i - s + (lv (pb p) j - s)) * ∑ b ∈ range (na 1 (lv (pb p) j)), Co 1 (pb p) j b * ∑ a ∈ range (na 1 (lv (pa p) i)), Co 1 (pa p) i a * hh 1 (lv (pa p) i + (lv (pb p) j - s)) (tt a + tt b) (↑g * de p)) -/ · simp [cf,c]
      --> c : m ≤ s  ⊢ (long)
      simp only [G1,H1,EX,RP,a,b,cfN_e]; congr! 6; simp only [hh,PP]; push_cast; /-> a✝¹ : x✝¹ ∈ range (na 1 (lv (pb p) j));  a✝ : x✝ ∈ range (na 1 (lv (pa p) i))  ⊢ (long) -/ ring
    rw [QM,F.fs_o ht hu 1 one_lt_two hm hm,if_pos rfl,F.fs_1 ht 2 one_lt_two hm,F.fs_1 hu 2 one_lt_two hm]
    unfold MA MB M12; simp only [e,qf_add,qf_mul]; ring
  --> ⊢ qf (cnt (pa p) m.natAbs + cnt (pb p) m.natAbs) (cnt (pa p) m.natAbs + cnt (pb p) m.natAbs) (ZZ (ce p g) m.natAbs) (cat (cnt (pa p) m.natAbs) x y) (cat (cnt (pa p) m.natAbs) x y) = NN p (ce p g) m R ψ
  · unfold ZZ; rw [qf_zz,NN]; congr! 2
    --> a✝ : x✝ ∈ range (rk (ce p g) m.natAbs)
    --> ⊢ ∑ i ∈ range …, zv (ce p g) m.natAbs x✝ i * cat (cnt (pa p) m.natAbs) x y i = (ip (K (fs 0 (pa p) m (zv (ce p g) m.natAbs x✝)) + (tr (R • ee 2)) (K (fs 0 (pb p) m fun j => zv (ce p g) m.natAbs x✝ (cnt (pa p) m.natAbs + j))))) ψ
    rw [map_add,LinearMap.add_apply,← ip_tr',fs_c,fs_c,sum_range_add,← hx,← hy]
    --> ⊢ ∑ x_1 ∈ range (cnt (pa p) m.natAbs), zv (ce p g) m.natAbs x✝ x_1 * cat (cnt (pa p) m.natAbs) x y x_1 + ∑ x_1 ∈ range (cnt (pb p) m.natAbs), zv (ce p g) m.natAbs x✝ (cnt (pa p) m.natAbs + x_1) * cat (cnt (pa p) m.natAbs) x y (cnt (pa p) m.natAbs + x_1) = ∑ i ∈ range (cnt (pa p) m.natAbs), zv (ce p g) m.natAbs x✝ i * x i + ∑ i ∈ range (cnt (pb p) m.natAbs), zv (ce p g) m.natAbs x✝ (cnt (pa p) m.natAbs + i) * y i
    congr 1 <;> exact sum_congr rfl fun i h => by simp [cat,mem_range.1 h]
lemma TT_le {g} (hg : g<nn p+1) : TT p (ce p (g-1)) g ≤ cup p g 0 ∧ TT p (ce p g) g ≤ cup p g 1 ∧ (g<nn p → TT p (ce p (g+1)) g ≤ cup p g 2) := by
  obtain ⟨ht,hu,_⟩ := F.fpp p hp
  --> ht : pa p < 3;  hu : pb p < 3;  right✝ : 0 < de p ∧ 0 < ss p ∧ 0 < nn p
  have := F.fcost p hp g hg
  --> this : cost p g ≤ 0
  unfold cost at this; extract_lets t u R on e Rp h g1 g2 S tot at this
  --> t u : ℕ;  R : ℝ;  on : ℕ;  e : ℕ → ℕ → ℝ;  Rp : ℕ → ℝ;  h g1 g2 S : ℕ → ℕ → ℕ → ℝ;  tot : ℕ → ℝ
  --> this : max (tot (ce p (g - 1)) - cup p g 0) (max (tot (ce p g) - cup p g 1) (tot (ce p (g + 1)) - cup p g 2)) ≤ 0
  have k (k) (hk : k<nn p+1) : TT p (ce p k) g = tot (ce p k) := by
    have z := (F.fgp p hp k hk).2.2
    --> z : zp (ce p k) = p
    generalize ce p k = c at *
    --> c : ℕ;  z : zp c = p  ⊢ TT p c g = tot c
    simp only [tot,DC,z,← sum_add_distrib,← mul_add]; rw [← Ms_s,TT]; refine sum_congr rfl fun m hm => ?_
    --> m : ℤ;  hm : m ∈ Ms
    --> ⊢ dm p c m.natAbs + XX p c m (↑g * de p) = dm p c m.natAbs + 2 * ∑ k ∈ range (rk c m.natAbs), ∑ i ∈ range (cnt t m.natAbs), if zv c m.natAbs k i = 0 then 0 else zv c m.natAbs k i * ∑ j ∈ range (cnt u m.natAbs), if zv c m.natAbs k (cnt t m.natAbs + j) = 0 then 0 else S m.natAbs i j * zv c m.natAbs k (cnt t m.natAbs + j)
    congr 1; rw [XX,← mul_sum]; congr 1; refine sum_congr rfl fun k _ => ?_
    --> hk : k✝ < nn p + 1;  x✝ : k ∈ range (rk c m.natAbs)
    --> ⊢ (ip (K (fs 0 (pa p) m (zv c m.natAbs k)))) ((tr ((↑g * de p) • ee 2)) (K (fs 0 (pb p) m fun j => zv c m.natAbs k (cnt (pa p) m.natAbs + j)))) = …
    rw [← K_s,← K_tr]; refine ((F.fs_o ht hu 2 two_pos hm hm _ _ _).trans (if_pos rfl)).trans (sum_congr rfl fun i hi => ?_)
    --> i : ℕ;  hi : i ∈ range (cnt t m.natAbs)
    --> ⊢ ∑ j ∈ range (cnt (pb p) m.natAbs), zv c m.natAbs k i * ov 2 0 (pa p) (pb p) m.natAbs (↑g * de p) i j * (fun j => …) j = …
    split_ifs with a; /-> a : zv c m.natAbs k i = 0  ⊢ ∑ j ∈ range (cnt (pb p) m.natAbs), zv c m.natAbs k i * ov 2 0 (pa p) (pb p) m.natAbs (↑g * de p) i j * (fun j => zv c m.natAbs k (cnt (pa p) m.natAbs + j)) j = 0 -/ · simp [a]
    --> a : ¬zv c m.natAbs k i = 0
    --> ⊢ ∑ j ∈ range (cnt (pb p) m.natAbs), zv c m.natAbs k i * ov 2 0 (pa p) (pb p) m.natAbs (↑g * de p) i j * (fun j => zv c m.natAbs k (cnt (pa p) m.natAbs + j)) j = zv c m.natAbs k i * ∑ j ∈ range (cnt u m.natAbs), if zv c m.natAbs k (cnt t m.natAbs + j) = 0 then 0 else S m.natAbs i j * zv c m.natAbs k (cnt t m.natAbs + j)
    rw [mul_sum]; refine sum_congr rfl fun j hj => ?_
    --> j : ℕ;  hj : j ∈ range (cnt u m.natAbs)  ⊢ … = zv c m.natAbs k i * …
    split_ifs with a; /-> a : zv c m.natAbs k (cnt t m.natAbs + j) = 0  ⊢ … = zv c m.natAbs k i * 0 -/ · simp [t] at a; /-> a : zv c m.natAbs k (cnt (pa p) m.natAbs + j) = 0 -/ simp [a]
    --> a : ¬zv c m.natAbs k (cnt t m.natAbs + j) = 0  ⊢ … = zv c m.natAbs k i * (S m.natAbs i j * …)
    rw [mem_Ms] at hm
    --> hm : m.natAbs < 19
    rw [mul_assoc]; congr 2; symm
    --> ⊢ S m.natAbs i j = ov 2 0 (pa p) (pb p) m.natAbs (↑g * de p) i j
    refine (if_pos (le_min ((F.ci ht hm).1 (mem_range.1 hi)).2 ((F.ci hu hm).1 (mem_range.1 hj)).2)).trans (sum_congr rfl fun s hs => ?_)
    --> s : ℕ;  hs : s ∈ range (min (lv (pa p) i) (lv (pb p) j) + 1)
    --> ⊢ cfN m.natAbs s (lv t i) (lv u j) * g2 i j s = cf m.natAbs s (lv (pa p) i) (lv (pb p) j) * ((↑g * de p) ^ (lv (pa p) i - s + (lv (pb p) j - s)) * ∑ b ∈ range (na 0 (lv (pb p) j)), Co 0 (pb p) j b * ∑ a ∈ range (na 0 (lv (pa p) i)), Co 0 (pa p) i a * hh 2 (lv (pa p) i + (lv (pb p) j - s)) (tt a + tt b) (↑g * de p))
    simp only [g2,t,u,if_pos (mem_range.1 hs),cfN_e,g1,h,Rp,e,R]; congr! 6; simp only [hh,PP]; push_cast; /-> a✝¹ : x✝¹ ∈ range (na 0 (lv (pb p) j));  a✝ : x✝ ∈ range (na 0 (lv (pa p) i))  ⊢ (long) -/ ring
  simp only [max_le_iff,sub_nonpos] at this
  --> this : tot (ce p (g - 1)) ≤ cup p g 0 ∧ tot (ce p g) ≤ cup p g 1 ∧ tot (ce p (g + 1)) ≤ cup p g 2
  exact ⟨(k _ (by omega)).trans_le this.1,(k _ hg).trans_le this.2.1,fun h => (k _ (by omega)).trans_le this.2.2⟩
lemma NN_g (c g : ℕ) {x w : ℝ} (x0 : 0 ≤ x) (x1 : x ≤ 1) (w0 : 0 ≤ w) : Good (fun ψ => w*∑ m ∈ Ms, NN p c m (g*de p+x*de p) ψ) (w*((1-x)*TT p c g+x*TT p c (g+1))) := by
  obtain ⟨ht,hu,d0,s0,n0⟩ := F.fpp p hp
  --> ht : pa p < 3;  hu : pb p < 3;  d0 : 0 < de p;  s0 : 0 < ss p;  n0 : 0 < nn p
  simp only [NN,mul_sum]
  --> ⊢ Good (fun ψ => ∑ x_1 ∈ Ms, ∑ i ∈ range (rk c x_1.natAbs), w * (ip (K (fs 0 (pa p) x_1 (zv c x_1.natAbs i)) + (tr ((↑g * de p + x * de p) • ee 2)) (K (fs 0 (pb p) x_1 fun j => zv c x_1.natAbs i (cnt (pa p) x_1.natAbs + j))))) ψ ^ 2) …
  refine (Good.sum _ fun m _ => Good.sum _ fun k _ => Good.one _ w0).mono (fun _ => le_rfl) ?_
  --> ⊢ ∑ i ∈ Ms, ∑ i_1 ∈ range (rk c i.natAbs), w * (ip (K (fs 0 (pa p) i (zv c i.natAbs i_1)) + … (K (fs 0 (pb p) i fun j => zv c i.natAbs i_1 (cnt (pa p) i.natAbs + j))))) (K (fs 0 (pa p) i (zv c i.natAbs i_1)) + (tr ((↑g * de p + x * de p) • ee 2)) (K (fs 0 (pb p) i fun j => zv c i.natAbs i_1 (cnt (pa p) i.natAbs + j)))) ≤ w * …
  simp only [← mul_sum]; gcongr w*?_
  --> ⊢ ∑ i ∈ Ms, ∑ i_1 ∈ range (rk c i.natAbs), … ≤ (1 - x) * TT p c g + x * TT p c (g + 1)
  simp only [TT,mul_sum,← sum_add_distrib]; refine sum_le_sum fun m hm => ?_
  --> m : ℤ;  hm : m ∈ Ms
  --> ⊢ ∑ i ∈ range (rk c m.natAbs), (ip (K (fs 0 (pa p) m (zv c m.natAbs i)) + … (K (fs 0 (pb p) m fun j => zv c m.natAbs i (cnt (pa p) m.natAbs + j))))) (K (fs 0 (pa p) m (zv c m.natAbs i)) + … (K (fs 0 (pb p) m fun j => zv c m.natAbs i (cnt (pa p) m.natAbs + j)))) ≤ (1 - x) * (dm p c m.natAbs + XX p c m (↑g * de p)) + x * (dm p c m.natAbs + XX p c m (↑(g + 1) * de p))
  simp only [dm,XX,F.dc_e ht hm,F.dc_e hu hm,mul_sum,sum_div,← sum_add_distrib,zero_add]; refine sum_le_sum fun k _ => ?_
  --> k : ℕ;  x✝ : k ∈ range (rk c m.natAbs)  ⊢ (long)
  generalize fs 0 (pa p) m _ = f; generalize fs 0 (pb p) m _ = h
  --> f h : Sch
  --> ⊢ (ip (K f + … (K h))) (K f + … (K h)) ≤ (1 - x) * ((ip f) ((Kn 2) f) + (ip h) ((Kn 2) h) + de p ^ 2 / 8 * (ss p * (ip f) ((Kn 3) f) + (ip h) ((Kn 3) h) / ss p) + 2 * (ip (K f)) ((tr ((↑g * de p) • ee 2)) (K h))) + x * ((ip f) ((Kn 2) f) + (ip h) ((Kn 2) h) + de p ^ 2 / 8 * (ss p * (ip f) ((Kn 3) f) + (ip h) ((Kn 3) h) / ss p) + 2 * (ip (K f)) ((tr ((↑(g + 1) * de p) • ee 2)) (K h)))
  have := interp0 (K f) (K h) (g*de p) (de p) x0 x1 s0
  --> this : 2 * (ip (K f)) ((tr ((↑g * de p + x * de p) • ee 2)) (K h)) ≤ (1 - x) * (2 * (ip (K f)) ((tr ((↑g * de p) • ee 2)) (K h))) + x * (2 * (ip (K f)) ((tr ((↑g * de p + de p) • ee 2)) (K h))) + de p ^ 2 / 8 * (ss p * (ip (K (K f))) (K f) + (ip (K (K h))) (K h) / ss p)
  rw [Nat.cast_succ,add_one_mul]
  --> ⊢ … ≤ … + x * (… + 2 * (ip (K f)) ((tr ((↑g * de p + de p) • ee 2)) (K h)))
  simp only [map_add,LinearMap.add_apply,ip_tr,ip_c (tr _ _) (K f),Kn,ContinuousLinearMap.comp_apply,ContinuousLinearMap.id_apply]
  --> ⊢ (ip (K f)) (K f) + (ip (K f)) (… (K h)) + ((ip (K f)) (… (K h)) + (ip (K h)) (K h)) ≤ (1 - x) * ((ip f) (K (K f)) + (ip h) (K (K h)) + de p ^ 2 / 8 * (ss p * (ip f) (K (K (K f))) + (ip h) (K (K (K h))) / ss p) + …) + x * ((ip f) (K (K f)) + (ip h) (K (K h)) + de p ^ 2 / 8 * (ss p * (ip f) (K (K (K f))) + (ip h) (K (K (K h))) / ss p) + …)
  simp only [K_s] at this ⊢; /-> this : … ≤ … + de p ^ 2 / 8 * (ss p * (ip (K (K (K f)))) f + (ip (K (K (K h)))) h / ss p)  ⊢ (ip (K (K f))) f + … + (… + (ip (K (K h))) h) ≤ (1 - x) * ((ip (K (K f))) f + (ip (K (K h))) h + de p ^ 2 / 8 * (ss p * (ip (K (K (K f)))) f + (ip (K (K (K h)))) h / ss p) + …) + x * ((ip (K (K f))) f + (ip (K (K h))) h + de p ^ 2 / 8 * (ss p * (ip (K (K (K f)))) f + (ip (K (K (K h)))) h / ss p) + …) -/ linear_combination this
lemma near {R : ℝ} (R0 : 0<R) (h : R<nn p*de p) : Good (fun ψ => ∑ m ∈ Ms, QM p m R (cc (pa p) ψ m) (cc (pb p) (tr (-(R • ee 2)) ψ) m)) (bd p+UU (pa p) (pb p) R) := by
  obtain ⟨ht,hu,d0,s0,n0⟩ := F.fpp p hp
  --> ht : pa p < 3;  hu : pb p < 3;  d0 : 0 < de p;  s0 : 0 < ss p;  n0 : 0 < nn p
  obtain ⟨g,x,hg,x0,x1,e⟩ : ∃ (g : ℕ) (x : ℝ), g<nn p ∧ 0 ≤ x ∧ x<1 ∧ R = g*de p+x*de p :=
    ⟨⌊R/de p⌋₊,R/de p-⌊R/de p⌋₊,(Nat.floor_lt' n0.ne').2 ((div_lt_iff₀ d0).2 h),sub_nonneg.2 (Nat.floor_le (by positivity)),Nat.self_sub_floor_lt_one _,by field_simp; /-> ⊢ R = de p * ↑⌊R / de p⌋₊ + (R - de p * ↑⌊R / de p⌋₊) -/ ring⟩
  have x2 := sub_nonneg.2 x1.le
  --> x2 : 0 ≤ 1 - x
  refine ((F.NN_g hp (ce p g) g x0 x1.le x2).add (F.NN_g hp (ce p (g+1)) g x0 x1.le x0)).mono (fun ψ => ?_) ?_
  --> ψ : Sch
  --> ⊢ … ≤ (1 - x) * ∑ m ∈ Ms, NN p (ce p g) m (↑g * de p + x * de p) ψ + x * ∑ m ∈ Ms, NN p (ce p (g + 1)) m (↑g * de p + x * de p) ψ
  · simp only [mul_sum,← sum_add_distrib,← e]; refine sum_le_sum fun m hm => ?_
    --> m : ℤ;  hm : m ∈ Ms  ⊢ … ≤ (1 - x) * NN p (ce p g) m R ψ + x * NN p (ce p (g + 1)) m R ψ
    grw [← F.node hp (g:=g) (by omega) hm R ψ rfl rfl,← F.node hp (g:=g+1) (by omega) hm R ψ rfl rfl]
    rw [Nat.cast_succ,add_one_mul]
    simp only [QM,Kn,ContinuousLinearMap.comp_apply,ContinuousLinearMap.id_apply,K_s]
    generalize fs 1 (pa p) m _ = f; generalize fs 1 (pb p) m _ = h
    --> f h : Sch  ⊢ (long)
    have := interp1 f h (g*de p) (de p) x0 x1.le s0
    --> this : 2 * (ip (K f)) ((tr ((↑g * de p + x * de p) • ee 2)) h) ≤ (1 - x) * (2 * (ip (K f)) ((tr ((↑g * de p) • ee 2)) h)) + x * (2 * (ip (K f)) ((tr ((↑g * de p + de p) • ee 2)) h)) + de p ^ 2 / 8 * (ss p * (ip (K (K f))) f + (ip (K (K h))) h / ss p)
    --> ⊢ (long)
    have k := F.fka
    --> k : 0 < ka  ⊢ (long)
    rw [← e] at this; /-> this : 2 * (ip (K f)) ((tr (R • ee 2)) h) ≤ …  ⊢ (long) -/ linear_combination ka*this
  --> ⊢ (1 - x) * ((1 - x) * TT p (ce p g) g + x * TT p (ce p g) (g + 1)) + x * ((1 - x) * TT p (ce p (g + 1)) g + x * TT p (ce p (g + 1)) (g + 1)) ≤ bd p + UU (pa p) (pb p) R
  obtain ⟨_,a,b⟩ := F.TT_le hp (g:=g) (by omega)
  --> left✝ : TT p (ce p (g - 1)) g ≤ cup p g 0;  a : TT p (ce p g) g ≤ cup p g 1
  --> b : g < nn p → TT p (ce p (g + 1)) g ≤ cup p g 2
  obtain ⟨c,d,_⟩ := F.TT_le hp (g:=g+1) (by omega)
  --> c : TT p (ce p (g + 1 - 1)) (g + 1) ≤ cup p (g + 1) 0
  --> d : TT p (ce p (g + 1)) (g + 1) ≤ cup p (g + 1) 1
  --> right✝ : g + 1 < nn p → TT p (ce p (g + 1 + 1)) (g + 1) ≤ cup p (g + 1) 2
  rw [Nat.add_sub_cancel] at c
  --> c : TT p (ce p g) (g + 1) ≤ cup p (g + 1) 0
  grw [a,b hg,c,d]
  --> ⊢ (1 - x) * ((1 - x) * cup p g 1 + x * cup p (g + 1) 0) + x * ((1 - x) * cup p g 2 + x * cup p (g + 1) 1) ≤ bd p + UU (pa p) (pb p) R
  obtain ⟨s,hs,s1,s2⟩ : ∃ s : ℕ, s<32 ∧ s ≤ 32*x ∧ 32*x<s+1 := ⟨⌊32*x⌋₊,(Nat.floor_lt' (by simp)).2 (by push_cast; linarith),Nat.floor_le (by positivity),Nat.lt_floor_add_one _⟩
  have := F.ftop p hp g hg s hs
  --> this : max (top p g (↑s / 32)) (top p g ((↑s + 1) / 32)) ≤ bd p + UU (pa p) (pb p) ((↑g + (↑s + 1) / 32) * de p)
  grw [(F.UU_m ht hu R0 (r:=(g+(s+1)/32)*de p) (by nlinarith)).2] at this
  --> this : max (top p g (↑s / 32)) (top p g ((↑s + 1) / 32)) ≤ bd p + UU (pa p) (pb p) R
  obtain ⟨u,v⟩ := max_le_iff.1 this
  --> u : top p g (↑s / 32) ≤ bd p + UU (pa p) (pb p) R
  --> v : top p g ((↑s + 1) / 32) ≤ bd p + UU (pa p) (pb p) R
  simp only [top] at u v
  --> u : (1 - ↑s / 32) * cup p g 1 + ↑s / 32 * cup p (g + 1) 1 + max 0 (cup p g 2 + cup p (g + 1) 0 - cup p g 1 - cup p (g + 1) 1) / 4 ≤ bd p + UU (pa p) (pb p) R
  --> v : (1 - (↑s + 1) / 32) * cup p g 1 + (↑s + 1) / 32 * cup p (g + 1) 1 + max 0 (cup p g 2 + cup p (g + 1) 0 - cup p g 1 - cup p (g + 1) 1) / 4 ≤ bd p + UU (pa p) (pb p) R
  have m1 := le_max_left 0 (cup p g 2+cup p (g+1) 0-cup p g 1-cup p (g+1) 1)
  --> m1 : 0 ≤ max 0 (cup p g 2 + cup p (g + 1) 0 - cup p g 1 - cup p (g + 1) 1)
  have m2 := le_max_right 0 (cup p g 2+cup p (g+1) 0-cup p g 1-cup p (g+1) 1)
  --> m2 : cup p g 2 + cup p (g + 1) 0 - cup p g 1 - cup p (g + 1) 1 ≤ max 0 (cup p g 2 + cup p (g + 1) 0 - cup p g 1 - cup p (g + 1) 1)
  linear_combination mul_le_mul_of_nonneg_left u (sub_nonneg.2 s2.le)+mul_le_mul_of_nonneg_left v (sub_nonneg.2 s1)+x*(1-x)*m2+(x-1/2)^2*m1
lemma pair {a b : Space} (h : a ≠ b) : Good (QQ (pa p) (pb p) a b) (bd p+UU (pa p) (pb p) ‖a-b‖) := by
  obtain ⟨ht,hu,_⟩ := F.fpp p hp
  --> ht : pa p < 3;  hu : pb p < 3;  right✝ : 0 < de p ∧ 0 < ss p ∧ 0 < nn p
  have R0 : 0<‖a-b‖ := norm_pos_iff.2 (sub_ne_zero.2 h)
  obtain ⟨O,e⟩ : ∃ O : Iso, O (‖a-b‖ • ee 2) = b-a := ⟨_,Submodule.reflection_sub (by simp [norm_smul,ee,norm_sub_rev])⟩
  generalize ‖a-b‖ = R at *
  --> R : ℝ;  R0 : 0 < R;  e : O (R • ee 2) = b - a
  --> ⊢ Good (QQ (pa p) (pb p) a b) (bd p + UU (pa p) (pb p) R)
  have := (lt_or_ge R _).elim (F.near hp R0) fun h => (F.far hp h).mono (fun _ => le_rfl) (le_add_of_nonneg_right (F.UU_m ht hu R0 le_rfl).1)
  --> this : Good (fun ψ => ∑ m ∈ Ms, QM p m R (cc (pa p) ψ m) (cc (pb p) ((tr (-(R • ee 2))) ψ) m)) (bd p + UU (pa p) (pb p) R)
  refine (this.mv O a).mono (fun ψ => le_of_eq ?_) le_rfl
  --> ψ : Sch
  --> ⊢ QQ (pa p) (pb p) a b ψ = ∑ m ∈ Ms, QM p m R (cc (pa p) ((ro O) ((tr (-a)) ψ)) m) (cc (pb p) ((tr (-(R • ee 2))) ((ro O) ((tr (-a)) ψ))) m)
  have k : tr (-(R • ee 2)) (ro O (tr (-a) ψ)) = ro O (tr (-b) ψ) := by ext; simp only [tr_ap,ro_ap,map_sub,map_neg,e]; /-> ⊢ ψ (O x✝ - -(b - a) - -a) = ψ (O x✝ - -b) -/ abel_nf
  have k' (f) : tr (R • ee 2) (ro O f) = ro O (tr (-a) (tr b f)) := by ext; simp only [tr_ap,ro_ap,map_sub,e]; /-> ⊢ f (O x✝ - (b - a)) = f (O x✝ - -a - b) -/ abel_nf
  simp only [QM,sum_add_distrib,← mul_sum]
  rw [← F.PF_o ht hu,← af,← af,k,F.af_ro ht (Am_k _ _),F.af_ro hu (Am_k _ _),F.PF_ro ht,F.PF_ro hu,k',K_ro,ip_ro,ip_tr',← K_tr]; /-> ⊢ QQ (pa p) (pb p) a b ψ = af (pa p) (Am (pa p) (pb p)) ((tr (-a)) ψ) + af (pb p) (Am (pb p) (pa p)) ((tr (-b)) ψ) + 2 * ka * (ip (K ((tr a) (PF (pa p) ((tr (-a)) ψ))))) ((tr b) (PF (pb p) ((tr (-b)) ψ))) -/ rfl
end FL
def ty : Fin 6 → ℕ := ![2,2,1,1,1,0]
lemma ty3 (i) : ty i<3 := by revert i; /-> ⊢ ∀ (i : Fin 6), ty i < 3 -/ decide
def UT (R : Fin 6 → Space) := 3*bd 0+2*bd 1+3*bd 2+6*bd 3+bd 4+∑ i, ∑ j ∈ Iio i, UU (ty i) (ty j) ‖R i-R j‖
lemma Iio_s {n} (i : Fin n) (f : Fin n → ℝ) : ∑ j ∈ Iio i, f j = ∑ j, if j < i then f j else 0 := by rw [← sum_filter]; congr 1; ext; simp
lemma FL.mol (F : FL) {R : Fin 6 → Space} (h : ∀ i j, i ≠ j → R i ≠ R j) : Good (fun ψ => ∑ i, ((ep (ty i)+Numerics.eq (ty i))*ip (K ψ) ψ+af (ty i) (Vt (ty i)) (tr (-R i) ψ))-ip (K ψ) ψ) (UT R) := by
  have k : ∀ i : Fin 6, ∀ j ∈ Iio i, ∀ p, p = 2*ty i+ty j-1-ty i/2 → p<5 ∧ p/2 = ty i ∧ (if p=0 ∨ p=2 then 1 else 2) = ty j := by simp only [forall_eq]; /-> ⊢ ∀ (i j : Fin 6), j ∈ Iio i → 2 * ty i + ty j - 1 - ty i / 2 < 5 ∧ (2 * ty i + ty j - 1 - ty i / 2) / 2 = ty i ∧ (if 2 * ty i + ty j - 1 - ty i / 2 = 0 ∨ 2 * ty i + ty j - 1 - ty i / 2 = 2 then 1 else 2) = ty j -/ decide
  have this (i j) (hj : j ∈ Iio i) : Good (QQ (ty i) (ty j) (R i) (R j)) (bd (2*ty i+ty j-1-ty i/2)+UU (ty i) (ty j) ‖R i-R j‖) := by
    obtain ⟨a,b,c⟩ := k i j hj _ rfl
    --> a : 2 * ty i + ty j - 1 - ty i / 2 < 5;  b : (2 * ty i + ty j - 1 - ty i / 2) / 2 = ty i
    --> c : (if 2 * ty i + ty j - 1 - ty i / 2 = 0 ∨ 2 * ty i + ty j - 1 - ty i / 2 = 2 then 1 else 2) = ty j
    have := F.pair a (h i j (mem_Iio.1 hj).ne')
    --> this : Good (QQ (pa (2 * ty i + ty j - 1 - ty i / 2)) (pb (2 * ty i + ty j - 1 - ty i / 2)) (R i) (R j)) (bd (2 * ty i + ty j - 1 - ty i / 2) + UU (pa (2 * ty i + ty j - 1 - ty i / 2)) (pb (2 * ty i + ty j - 1 - ty i / 2)) ‖R i - R j‖)
    rwa [(F.fty _ a).1,(F.fty _ a).2,b,c] at this
  refine (Good.sum univ fun i _ => Good.sum _ (this i)).mono (fun ψ => ?_) ?_
  --> ψ : Sch  ⊢ … ≤ ∑ i, ∑ i_1 < i, QQ (ty i) (ty i_1) (R i) (R i_1) ψ
  · have a (t a) : ip (K (PF t (tr (-a) ψ))) (tr (-a) ψ) = ip (K (PA t a ψ)) ψ := by rw [ip_tr',PA,K_tr]
    have b (t a) : ip (K (PF t (tr (-a) ψ))) (PF t (tr (-a) ψ)) = ip (K (PA t a ψ)) (PA t a ψ) := by rw [PA,K_tr,ip_tr]
    simp only [F.Vt_e (ty3 _),a,b,QQ]
    obtain ⟨f,hf⟩ : ∃ f : Fin 6 → Sch, ∀ i, PA (ty i) (R i) ψ = f i := ⟨_,fun _ => rfl⟩
    have := mul_nonneg F.fka.le (K_0 (ψ-∑ i, f i))
    --> this : 0 ≤ ka * (ip (K (ψ - ∑ i, f i))) (ψ - ∑ i, f i)  ⊢ (long)
    have s (f g) : ip (K f) g = ip (K g) f := by rw [← K_s,ip_c]
    simp only [hf]
    simp only [Fin.sum_univ_six,map_sub,map_add,LinearMap.add_apply,LinearMap.sub_apply] at this
    simp only [Iio_s,Fin.sum_univ_six]; simp [ty]
    simp only [s,ka] at this ⊢; linear_combination this
  --> ⊢ ∑ i, ∑ i_1 < i, (bd (2 * ty i + ty i_1 - 1 - ty i / 2) + UU (ty i) (ty i_1) ‖R i - R i_1‖) ≤ UT R
  · simp only [UT,sum_add_distrib]; gcongr ?_+_; simp only [Iio_s,Fin.sum_univ_six]; simp [ty]; /-> ⊢ bd 4 + (bd 3 + bd 3) + (bd 3 + bd 3 + bd 2) + (bd 3 + bd 3 + bd 2 + bd 2) + (bd 1 + bd 1 + bd 0 + bd 0 + bd 0) ≤ 3 * bd 0 + 2 * bd 1 + 3 * bd 2 + 6 * bd 3 + bd 4 -/ linarith
def Gw (w : ℝ) (x : Space) := ga w⁻¹ x/√(π*w)^3
lemma Gw_0 (w x) : 0 ≤ Gw w x := div_nonneg (ga_pos _ _).le (by positivity)
lemma Gw_s (w x y) : Gw w (x-y) = Gw w (y-x) := by rw [Gw,ga,norm_sub_rev]; rfl
lemma Gw_I {w} (h : 0<w) : Integrable (Gw w) := (ga_i (inv_pos.2 h)).div_const _
lemma Gw_m {w v} (h : 0<w) (k : 0<v) (A B x) : Gw w (x-A)*Gw v (x-B) = Gw (w+v) (A-B)*Gw (w*v/(w+v)) (x-(w+v)⁻¹ • (v • A+w • B)) := by
  simp only [Gw,div_mul_div_comm,← mul_pow,ga,← exp_add,nsq]; congr 2
  --> ⊢ -w⁻¹ * ((x - A).ofLp 0 ^ 2 + (x - A).ofLp 1 ^ 2 + (x - A).ofLp 2 ^ 2) + -v⁻¹ * ((x - B).ofLp 0 ^ 2 + (x - B).ofLp 1 ^ 2 + (x - B).ofLp 2 ^ 2) = -(w + v)⁻¹ * ((A - B).ofLp 0 ^ 2 + (A - B).ofLp 1 ^ 2 + (A - B).ofLp 2 ^ 2) + -(w * v / (w + v))⁻¹ * ((x - (w + v)⁻¹ • (v • A + w • B)).ofLp 0 ^ 2 + (x - (w + v)⁻¹ • (v • A + w • B)).ofLp 1 ^ 2 + (x - (w + v)⁻¹ • (v • A + w • B)).ofLp 2 ^ 2)
  · simp; field_simp; ring
  --> ⊢ √(π * w) * √(π * v) = √(π * (w + v)) * √(π * (w * v / (w + v)))
  · rw [← sqrt_mul (by positivity),← sqrt_mul (by positivity)]; congr 1; /-> ⊢ π * w * (π * v) = π * (w + v) * (π * (w * v / (w + v))) -/ field_simp
lemma Gw_mI {w v} (h : 0<w) (k : 0<v) (A B) : Integrable fun x => Gw w (x-A)*Gw v (x-B) := by
  simp only [Gw_m h k]; /-> ⊢ Integrable (fun x => Gw (w + v) (A - B) * Gw (w * v / (w + v)) (x - (w + v)⁻¹ • (v • A + w • B))) volume -/ exact ((Gw_I (by positivity)).comp_sub_right _).const_mul _
lemma Gw_mi {w v} (h : 0<w) (k : 0<v) (A B) : ∫ x, Gw w (x-A)*Gw v (x-B) = Gw (w+v) (A-B) := by
  simp only [Gw_m h k]; rw [integral_const_mul,integral_sub_right_eq_self (Gw _)]
  --> ⊢ Gw (w + v) (A - B) * ∫ (x : Space), Gw (w * v / (w + v)) x ∂volume = Gw (w + v) (A - B)
  simp only [Gw,integral_div]; /-> ⊢ ga (w + v)⁻¹ (A - B) / √(π * (w + v)) ^ 3 * ((∫ (a : Space), ga (w * v / (w + v))⁻¹ a ∂volume) / √(π * (w * v / (w + v))) ^ 3) = ga (w + v)⁻¹ (A - B) / √(π * (w + v)) ^ 3 -/ rw [ga_int (by positivity),div_inv_eq_mul,div_self (by positivity),mul_one]
def kk (w : ℝ) (x : Space) := 2/√π*∫ u in 0..(√w)⁻¹, exp (-‖x‖^2*u^2)
lemma kk_s (w x y) : kk w (x-y) = kk w (y-x) := by rw [kk,norm_sub_rev]; /-> ⊢ 2 / √π * ∫ (u : ℝ) in 0..(√w)⁻¹, rexp (-‖y - x‖ ^ 2 * u ^ 2) = kk w (y - x) -/ rfl
lemma kk_0 (w) : kk w 0 = 2/(√π*√w) := by simp [kk]; /-> ⊢ 2 / √π * (√w)⁻¹ = 2 / (√π * √w) -/ ring
lemma kk_e (w) {x} (h : x ≠ 0) : kk w x = erf (‖x‖/√w)/‖x‖ := by
  have := intervalIntegral.integral_comp_mul_left (fun t => exp (-t^2)) (norm_ne_zero_iff.2 h) (a:=0) (b:=(√w)⁻¹)
  --> this : ∫ (x_1 : ℝ) in 0..(√w)⁻¹, rexp (-(‖x‖ * x_1) ^ 2) = ‖x‖⁻¹ • ∫ (x : ℝ) in ‖x‖ * 0..‖x‖ * (√w)⁻¹, rexp (-x ^ 2)
  simp only [mul_pow,mul_zero,smul_eq_mul] at this
  --> this : ∫ (x_1 : ℝ) in 0..(√w)⁻¹, rexp (-(‖x‖ ^ 2 * x_1 ^ 2)) = ‖x‖⁻¹ * ∫ (x : ℝ) in 0..‖x‖ * (√w)⁻¹, rexp (-x ^ 2)
  simp only [kk,erf,neg_mul,this,div_eq_mul_inv]; /-> ⊢ 2 * (√π)⁻¹ * (‖x‖⁻¹ * ∫ (x : ℝ) in 0..‖x‖ * (√w)⁻¹, rexp (-x ^ 2)) = (2 * (√π)⁻¹ * ∫ (x : ℝ) in 0..‖x‖ * (√w)⁻¹, rexp (-x ^ 2)) * ‖x‖⁻¹ -/ ring
lemma kk_b {w} (h : 0<w) (x) : kk w x = 2/√π/√w*boys 0 (‖x‖^2/w) := by
  have := intervalIntegral.smul_integral_comp_mul_left (fun u => exp (-‖x‖^2*u^2)) (√w)⁻¹ (a:=0) (b:=1)
  --> this : (√w)⁻¹ • ∫ (x_1 : ℝ) in 0..1, rexp (-‖x‖ ^ 2 * ((√w)⁻¹ * x_1) ^ 2) = ∫ (x_1 : ℝ) in (√w)⁻¹ * 0..(√w)⁻¹ * 1, rexp (-‖x‖ ^ 2 * x_1 ^ 2)
  rw [mul_zero,mul_one] at this
  --> this : … = ∫ (x_1 : ℝ) in 0..(√w)⁻¹, rexp (-‖x‖ ^ 2 * x_1 ^ 2)
  rw [kk,← this,boys]; simp [mul_pow,h.le]; /-> ⊢ 2 / √π * ((√w)⁻¹ * ∫ (x_1 : ℝ) in 0..1, rexp (-(‖x‖ ^ 2 * (w⁻¹ * x_1 ^ 2)))) = 2 / √π / √w * ∫ (t : ℝ) in 0..1, rexp (-(‖x‖ ^ 2 / w * t ^ 2)) -/ ring_nf
def Rp0 (w : ℝ) (x : Space) (c : ℝ) := IntegrableOn (fun u => π*Gw (w+u) x) (Set.Ioi 0) ∧ ∫ u in Set.Ioi 0, π*Gw (w+u) x = c
lemma kk_r {w} (h : 0<w) (x) : Rp0 w x (kk w x) := by
  have D (y) := ((by fun_prop : Continuous fun u : ℝ => exp (-‖x‖^2*u^2)).integral_hasStrictDerivAt 0 y).hasDerivAt.const_mul (2/√π)
  --> D : ∀ (y : ℝ), HasDerivAt (fun y => 2 / √π * ∫ (x_1 : ℝ) in 0..y, rexp (-‖x‖ ^ 2 * x_1 ^ 2)) (2 / √π * rexp (-‖x‖ ^ 2 * y ^ 2)) y
  have d (u) (hu : u ∈ Set.Ici (0:ℝ)) : HasDerivAt (fun u => -kk (w+u) x) (π*Gw (w+u) x) u := by
    have p : 0<w+u := add_pos_of_pos_of_nonneg h hu
    refine HasDerivAt.comp_const_add (f:=fun w => -kk w x) w u ?_
    --> ⊢ HasDerivAt (fun w => -kk w x) (π * Gw (w + u) x) (w + u)
    generalize w+u = v at *
    --> v : ℝ;  p : 0 < v  ⊢ HasDerivAt (fun w => -kk w x) (π * Gw v x) v
    refine ((D _).comp v ((hasDerivAt_sqrt p.ne').fun_inv (by positivity))).neg.congr_deriv ?_
    --> ⊢ -(2 / √π * rexp (-‖x‖ ^ 2 * (√v)⁻¹ ^ 2) * (-(1 / (2 * √v)) / √v ^ 2)) = π * Gw v x
    rw [Gw,ga,inv_pow,sqrt_mul pi_pos.le,mul_pow,pow_succ _ 2,pow_succ _ 2,sq_sqrt p.le,sq_sqrt pi_pos.le]; /-> ⊢ -(2 / √π * rexp (-‖x‖ ^ 2 * v⁻¹) * (-(1 / (2 * √v)) / v)) = π * (rexp (-v⁻¹ * ‖x‖ ^ 2) / (π * √π * (v * √v))) -/ field_simp
  have t : Filter.Tendsto (fun u => -kk (w+u) x) .atTop (nhds _) := ((D 0).continuousAt.tendsto.comp (tendsto_sqrt_atTop.comp (Filter.tendsto_atTop_add_const_left _ w Filter.tendsto_id)).inv_tendsto_atTop).neg
  --> t : Filter.Tendsto (fun u => -kk (w + u) x) Filter.atTop (nhds (-(2 / √π * ∫ (x_1 : ℝ) in 0..0, rexp (-‖x‖ ^ 2 * x_1 ^ 2))))
  have i := integrableOn_Ioi_deriv_of_nonneg' d (fun _ _ => mul_nonneg pi_pos.le (Gw_0 _ _)) t
  --> i : IntegrableOn (fun x_1 => π * Gw (w + x_1) x) (Set.Ioi 0) volume
  exact ⟨i,by simpa using integral_Ioi_of_hasDerivAt_of_tendsto' d i t⟩
lemma inv_r {x : Space} (h : x ≠ 0) : ∫ u in Set.Ioi 0, π*Gw (0+u) x = ‖x‖⁻¹ := by
  rw [← integral_comp_rpow_Ioi _ (p:=-2) (by simp),setIntegral_congr_fun measurableSet_Ioi (g:=fun u => 2/√π*exp (-‖x‖^2*u^2)),integral_const_mul,integral_gaussian_Ioi]
  --> ⊢ 2 / √π * (√(π / ‖x‖ ^ 2) / 2) = ‖x‖⁻¹
  · simp [pi_pos.le]; /-> ⊢ √π / ‖x‖ / √π = ‖x‖⁻¹ -/ field_simp
  --> ⊢ Set.EqOn (fun x_1 => (|(-2)| * x_1 ^ (-2 - 1)) • (π * Gw (0 + x_1 ^ (-2)) x)) (fun u => 2 / √π * rexp (-‖x‖ ^ 2 * u ^ 2)) (Set.Ioi 0)
  intro u (hu : 0<u)
  --> u : ℝ;  hu : 0 < u
  --> ⊢ (fun x_1 => (|(-2)| * x_1 ^ (-2 - 1)) • (π * Gw (0 + x_1 ^ (-2)) x)) u = (fun u => 2 / √π * rexp (-‖x‖ ^ 2 * u ^ 2)) u
  norm_num [Gw,ga,pi_pos.le,hu.le,sqrt_sq]; field_simp; /-> ⊢ π = √π ^ 2 -/ simp [pi_pos.le]
lemma smear {w v} (h : 0<w) (k : 0 ≤ v) {f : Space → ℝ} (A B) (e : ∀ x, x ≠ B → ∫ u in Set.Ioi 0, π*Gw (v+u) (x-B) = f x) : Integrable (fun x => Gw w (x-A)*f x) ∧ ∫ x, Gw w (x-A)*f x = kk (w+v) (A-B) := by
  obtain ⟨a,b⟩ := kk_r (add_pos_of_pos_of_nonneg h k) (A-B)
  --> a : IntegrableOn (fun u => π * Gw (w + v + u) (A - B)) (Set.Ioi 0) volume
  --> b : ∫ (u : ℝ) in Set.Ioi 0, π * Gw (w + v + u) (A - B) = kk (w + v) (A - B)
  have c (u) (hu : 0<u) : ∫ x, π*(Gw w (x-A)*Gw (v+u) (x-B)) = π*Gw (w+v+u) (A-B) := by rw [integral_const_mul,Gw_mi h (by positivity),add_assoc]
  have i : Integrable (Function.uncurry fun u x => π*(Gw w (x-A)*Gw (v+u) (x-B))) ((volume.restrict (Set.Ioi 0)).prod volume) := by
    refine (integrable_prod_iff (Measurable.aestronglyMeasurable (by unfold Gw ga; fun_prop))).2 ⟨(ae_restrict_mem measurableSet_Ioi).mono fun u (hu : 0<u) => (Gw_mI h (v:=v+u) (by positivity) A B).const_mul π,a.congr_fun (fun u hu => ?_) measurableSet_Ioi⟩
    --> u : ℝ;  hu : u ∈ Set.Ioi 0
    --> ⊢ (fun u => π * Gw (w + v + u) (A - B)) u = ∫ (y : Space), ‖Function.uncurry (fun u x => …) (u, y)‖
    simp only [← c u hu]; /-> ⊢ ∫ (x : Space), … = ∫ (y : Space), ‖Function.uncurry (fun u x => π * (Gw w (x - A) * Gw (v + u) (x - B))) (u, y)‖ -/ simp [abs_of_nonneg,Gw_0,pi_pos.le]
  have q : (fun x => ∫ u in Set.Ioi 0, π*(Gw w (x-A)*Gw (v+u) (x-B))) =ᵐ[volume] fun x => Gw w (x-A)*f x := (Measure.ae_ne _ B).mono fun x hx => by
    --> x : Space;  hx : x ≠ B
    --> ⊢ (fun x => ∫ (u : ℝ) in Set.Ioi 0, π * (Gw w (x - A) * Gw (v + u) (x - B))) x = (fun x => Gw w (x - A) * f x) x
    simp only [← e x hx,integral_const_mul]; /-> ⊢ π * (Gw w (x - A) * ∫ (a : ℝ) in Set.Ioi 0, Gw (v + a) (x - B)) = Gw w (x - A) * (π * ∫ (a : ℝ) in Set.Ioi 0, Gw (v + a) (x - B)) -/ ring
  exact ⟨i.integral_prod_right.congr q,by rw [← integral_congr_ae q,← integral_integral_swap i,← b]; /-> ⊢ ∫ (x : ℝ) in Set.Ioi 0, ∫ (y : Space), π * (Gw w (y - A) * Gw (v + x) (y - B)) = ∫ (u : ℝ) in Set.Ioi 0, π * Gw (w + v + u) (A - B) -/ exact setIntegral_congr_fun measurableSet_Ioi c⟩
lemma smear0 {w} (h : 0<w) (A B) : Integrable (fun x => Gw w (x-A)*‖x-B‖⁻¹) ∧ ∫ x, Gw w (x-A)*‖x-B‖⁻¹ = kk w (A-B) := by
  simpa using smear h le_rfl A B fun x h => inv_r (sub_ne_zero.2 h)
lemma kk_p {ι} [Fintype ι] (c w : ι → ℝ) (x : ι → Space) (h : ∀ i, 0<w i) : 0 ≤ ∑ i, ∑ j, c i*c j*kk (w i+w j) (x i-x j) := by
  have r i j := kk_r (add_pos (h i) (h j)) (x i-x j)
  --> r : ∀ (i j : ι), Rp0 (w i + w j) (x i - x j) (kk (w i + w j) (x i - x j))
  simp only [← (r _ _).2,← integral_const_mul,← sum_product']
  --> ⊢ 0 ≤ ∑ x_1 ∈ univ ×ˢ univ, ∫ (a : ℝ) in Set.Ioi 0, c x_1.1 * c x_1.2 * (π * Gw (w x_1.1 + w x_1.2 + a) (x x_1.1 - x x_1.2))
  rw [← integral_finset_sum _ fun _ _ => (r _ _).1.const_mul _]
  --> ⊢ 0 ≤ ∫ (a : ℝ) in Set.Ioi 0, ∑ i ∈ univ ×ˢ univ, c i.1 * c i.2 * (π * Gw (w i.1 + w i.2 + a) (x i.1 - x i.2))
  refine setIntegral_nonneg measurableSet_Ioi fun u (hu : 0<u) => ?_
  --> u : ℝ;  hu : 0 < u
  --> ⊢ 0 ≤ ∑ i ∈ univ ×ˢ univ, c i.1 * c i.2 * (π * Gw (w i.1 + w i.2 + u) (x i.1 - x i.2))
  have p i := add_pos (h i) (half_pos hu)
  --> p : ∀ (i : ι), 0 < w i + u / 2
  simp only [show ∀ i j, w i+w j+u = w i+u/2+(w j+u/2) from fun _ _ => by ring,← Gw_mi (p _) (p _),← integral_const_mul]
  --> ⊢ 0 ≤ ∑ x_1 ∈ univ ×ˢ univ, ∫ (a : Space), c x_1.1 * c x_1.2 * (π * (Gw (w x_1.1 + u / 2) (a - x x_1.1) * Gw (w x_1.2 + u / 2) (a - x x_1.2)))
  rw [← integral_finset_sum _ fun _ _ => ((Gw_mI (p _) (p _) _ _).const_mul _).const_mul _]
  --> ⊢ 0 ≤ ∫ (a : Space), ∑ i ∈ univ ×ˢ univ, c i.1 * c i.2 * (π * (Gw (w i.1 + u / 2) (a - x i.1) * Gw (w i.2 + u / 2) (a - x i.2)))
  refine integral_nonneg fun y => (mul_nonneg pi_pos.le (mul_self_nonneg (∑ i, c i*Gw (w i+u/2) (y-x i)))).trans_eq ?_
  --> y : Space
  --> ⊢ π * ((∑ i, c i * Gw (w i + u / 2) (y - x i)) * ∑ i, c i * Gw (w i + u / 2) (y - x i)) = ∑ i ∈ univ ×ˢ univ, c i.1 * c i.2 * (π * (Gw (w i.1 + u / 2) (y - x i.1) * Gw (w i.2 + u / 2) (y - x i.2)))
  rw [sum_mul_sum]; simp only [sum_product,mul_sum]; congr! 2; /-> x✝¹ : ι;  a✝¹ : x✝¹ ∈ univ;  x✝ : ι;  a✝ : x✝ ∈ univ  ⊢ π * (c x✝¹ * Gw (w x✝¹ + u / 2) (y - x x✝¹) * (c x✝ * Gw (w x✝ + u / 2) (y - x x✝))) = c x✝¹ * c x✝ * (π * (Gw (w x✝¹ + u / 2) (y - x x✝¹) * Gw (w x✝ + u / 2) (y - x x✝))) -/ ring
lemma tri {n} (f : Fin n → Fin n → ℝ) (h : ∀ i j, f i j = f j i) : ∑ i, ∑ j, f i j = 2*∑ i, ∑ j ∈ Iio i, f i j+∑ i, f i i := …  -- left out, as it's much like another proof
lemma cou1 (f : Sch) : ∃ C, ∀ B, Integrable (fun x => f x*‖x-B‖⁻¹) ∧ ∫ x, ‖f x*‖x-B‖⁻¹‖ ≤ C := by
  obtain ⟨C,hC⟩ := sbd f
  --> C : ℝ;  hC : ∀ (x : Space), ‖f x‖ ≤ C
  have C0 := (norm_nonneg _).trans (hC 0)
  --> C0 : 0 ≤ C
  refine ⟨(∫ x, ‖f x‖)+C/(exp (-1)/√π^3)*kk 1 0,fun B => ?_⟩
  --> B : Space
  --> ⊢ … ∧ ∫ (x : Space), ‖f x * ‖x - B‖⁻¹‖ ≤ (∫ (x : Space), ‖f x‖) + C / (rexp (-1) / √π ^ 3) * kk 1 0
  obtain ⟨a,b⟩ := smear0 one_pos B B
  --> a : Integrable (fun x => Gw 1 (x - B) * ‖x - B‖⁻¹) volume
  --> b : ∫ (x : Space), Gw 1 (x - B) * ‖x - B‖⁻¹ = kk 1 (B - B)
  have i := f.integrable.norm.fun_add (a.const_mul (C/(exp (-1)/√π^3)))
  --> i : Integrable (fun i => ‖f i‖ + C / (rexp (-1) / √π ^ 3) * (Gw 1 (i - B) * ‖i - B‖⁻¹)) volume
  have k (x) : ‖f x*‖x-B‖⁻¹‖ ≤ ‖f x‖+C/(exp (-1)/√π^3)*(Gw 1 (x-B)*‖x-B‖⁻¹) := by
    have := Gw_0 1 (x-B)
    --> this : 0 ≤ Gw 1 (x - B)
    rw [norm_mul,norm_inv,norm_norm]
    --> ⊢ ‖f x‖ * ‖x - B‖⁻¹ ≤ ‖f x‖ + C / (rexp (-1) / √π ^ 3) * (Gw 1 (x - B) * ‖x - B‖⁻¹)
    rcases le_total ‖x-B‖ 1 with h|h
    --> h : ‖x - B‖ ≤ 1
    · have : exp (-1)/√π^3 ≤ Gw 1 (x-B) := by rw [Gw,ga,mul_one]; gcongr; /-> ⊢ -1 ≤ -1⁻¹ * ‖x - B‖ ^ 2 -/ simpa using h
      grw [← this]; rw [← mul_assoc,div_mul_cancel₀ _ (by positivity)]; /-> ⊢ ‖f x‖ * ‖x - B‖⁻¹ ≤ ‖f x‖ + C * ‖x - B‖⁻¹ -/ exact le_add_of_nonneg_of_le (by positivity) (by grw [hC])
    --> h : 1 ≤ ‖x - B‖
    · exact le_add_of_le_of_nonneg (mul_le_of_le_one_right (by positivity) (inv_le_one_of_one_le₀ h)) (by positivity)
  have j := i.mono' (f.continuous.measurable.fun_mul (by fun_prop)).aestronglyMeasurable (.of_forall k)
  --> j : Integrable (fun i => f i * ‖i - B‖⁻¹) volume
  exact ⟨j,(integral_mono j.norm i k).trans_eq (by rw [integral_add f.integrable.norm (a.const_mul _),integral_const_mul,b,sub_self])⟩
abbrev Cf (n : ℕ) := Fin n → Space
section
variable {n : ℕ} (i : Fin (n+1))
def ins (y : Space) (x : Cf n) : Cf (n+1) := i.insertNth y x
@[simp] lemma ins_a (y x) : ins i y x i = y := by simp [ins]
@[simp] lemma ins_b (y x j) : ins i y x (i.succAbove j) = x j := by simp [ins]
@[simp] lemma ins_u (y z x) : Function.update (ins i y x) i z = ins i z x := by simp [ins]
@[simp] lemma ins_r (y x) : i.removeNth (ins i y x) = x := by simp [ins]
@[fun_prop] lemma ins_c : Continuous fun p : Space × Cf n => ins i p.1 p.2 := by unfold ins; fun_prop
lemma ins_I {f : Cf (n+1) → ℝ} : Integrable (fun p : Space × Cf n => f (ins i p.1 p.2)) (volume.prod volume) ↔ Integrable f :=
  (volume_preserving_piFinSuccAbove (fun _ => Space) i).symm.integrable_comp_emb (MeasurableEquiv.measurableEmbedding _)
lemma ins_i {f : Cf (n+1) → ℝ} (h : Integrable f) : ∫ x, f x = ∫ x, ∫ y, f (ins i y x) :=
  ((volume_preserving_piFinSuccAbove (fun _ => Space) i).symm.integral_comp' f).symm.trans (integral_prod_symm _ ((ins_I i).2 h))
lemma prI {n} (f : Fin n → Sch) : Integrable fun x : Cf n => ∏ k, f k (x k) := Integrable.fintype_prod fun k => (f k).integrable
lemma cou2 (f : Fin (n+1) → Sch) {g : Cf (n+1) → Space} (c : Continuous g) (e : ∀ y x, g (ins i y x) = g (ins i 0 x)) : Integrable fun x : Cf (n+1) => (∏ k, f k (x k))*‖x i-g x‖⁻¹ := by
  obtain ⟨C,h⟩ := cou1 (f i)
  --> C : ℝ
  --> h : ∀ (B : Space), Integrable (fun x => (f i) x * ‖x - B‖⁻¹) volume ∧ ∫ (x : Space), ‖(f i) x * ‖x - B‖⁻¹‖ ≤ C
  rw [← ins_I i]
  --> ⊢ Integrable (fun p => (∏ k, (f k) (ins i p.1 p.2 k)) * ‖ins i p.1 p.2 i - g (ins i p.1 p.2)‖⁻¹) (volume.prod volume)
  have m : AEStronglyMeasurable (fun p : Space × Cf n => (∏ k, f k (ins i p.1 p.2 k))*‖ins i p.1 p.2 i-g (ins i p.1 p.2)‖⁻¹) (volume.prod volume) :=
    (((by fun_prop : Continuous fun x : Cf (n+1) => ∏ k, f k (x k)).measurable.fun_mul ((continuous_apply i).sub c).norm.measurable.inv).comp (ins_c i).measurable).aestronglyMeasurable
  refine (integrable_prod_iff' m).2 ⟨.of_forall fun x => ?_,((prI fun k => f (i.succAbove k)).norm.const_mul C).mono' m.prod_swap.norm.integral_prod_right' (.of_forall fun x => ?_)⟩
  --> x : Cf n
  --> ⊢ Integrable (fun x_1 => (∏ k, (f k) (ins i (x_1, x).1 (x_1, x).2 k)) * ‖ins i (x_1, x).1 (x_1, x).2 i - g (ins i (x_1, x).1 (x_1, x).2)‖⁻¹) volume
  all_goals
    obtain ⟨B,hB⟩ : ∃ B, ∀ y, g (ins i y x) = B := ⟨_,fun y => e y x⟩
    simp only [Fin.prod_univ_succAbove _ i,ins_a,ins_b,hB,mul_right_comm _ (Finset.prod _ _)]
  --> B : Space;  hB : ∀ (y : Space), g (ins i y x) = B
  --> ⊢ Integrable (fun x_1 => (f i) x_1 * ‖x_1 - B‖⁻¹ * ∏ x_2, (f (i.succAbove x_2)) (x x_2)) volume
  · exact (h B).1.mul_const _
  --> B : Space;  hB : ∀ (y : Space), g (ins i y x) = B
  --> ⊢ ‖∫ (x_1 : Space), ‖(f i) x_1 * ‖x_1 - B‖⁻¹ * ∏ x_2, (f (i.succAbove x_2)) (x x_2)‖‖ ≤ C * ‖∏ x_1, (f (i.succAbove x_1)) (x x_1)‖
  · rw [norm_of_nonneg (by positivity)]; simp only [norm_mul _ (Finset.prod _ _),integral_mul_const]; /-> ⊢ (∫ (a : Space), ‖(f i) a * ‖a - B‖⁻¹‖) * … ≤ C * ‖∏ x_1, (f (i.succAbove x_1)) (x x_1)‖ -/ grw [(h B).2]
lemma ins_ne {i j : Fin (n+1)} (h : j ≠ i) (y x) : ins i y x j = ins i 0 x j := by obtain ⟨k,rfl⟩ := Fin.exists_succAbove_eq h; /-> k : Fin n;  h : i.succAbove k ≠ i  ⊢ ins i y x (i.succAbove k) = ins i 0 x (i.succAbove k) -/ simp
lemma cou3 {f : Cf (n+1) → ℝ} (a : Continuous f) (b : HasCompactSupport f) {g : Cf (n+1) → Space} (c : Continuous g) (e : ∀ y x, g (ins i y x) = g (ins i 0 x)) : Integrable fun x => ‖x i-g x‖⁻¹*f x := by
  have p (x : Cf (n+1)) : ∏ k, ga 1 (x k) ≠ 0 := (prod_pos fun _ _ => ga_pos _ _).ne'
  have d := a.mul (Continuous.inv₀ (by fun_prop) p)
  --> d : Continuous (f * (fun x => ∏ k, ga 1 (x k))⁻¹)
  obtain ⟨C,h⟩ := d.bounded_above_of_compact_support b.mul_right
  --> C : ℝ;  h : ∀ (x : Cf (n + 1)), ‖(f * (fun x => ∏ k, ga 1 (x k))⁻¹) x‖ ≤ C
  refine ((cou2 i (fun _ => gs 1) c e).bdd_mul d.aestronglyMeasurable (.of_forall h)).congr (.of_forall fun x => ?_)
  --> x : Cf (n + 1)
  --> ⊢ (fun x => (f * (fun x => ∏ k, ga 1 (x k))⁻¹) x * ((∏ k, (gs 1) (x k)) * ‖x i - g x‖⁻¹)) x = (fun x => ‖x i - g x‖⁻¹ * f x) x
  have := p x; simp [gs_ap]; /-> this : ∏ k, ga 1 (x k) ≠ 0  ⊢ f x * (∏ k, ga 1 (x k))⁻¹ * ((∏ k, ga 1 (x k)) * ‖x i - g x‖⁻¹) = ‖x i - g x‖⁻¹ * f x -/ field_simp
lemma ae_ne2 : ∀ᵐ x : Cf n, ∀ i j, i ≠ j → x i ≠ x j := …  -- left out, as it's much like another proof
lemma csI {f : Cf n → ℝ} (a : Continuous f) (b : HasCompactSupport f) : Integrable fun x => f x^2 := (a.memLp_of_hasCompactSupport b).integrable_sq
def pc (z : Sch) (Φ : Cf (n+1) → ℝ) (x : Cf n) := ∫ y, z y*Φ (ins i y x)
variable {Φ : Cf (n+1) → ℝ} (c : Continuous Φ) (s : HasCompactSupport Φ) (z : Sch)
include c s
lemma pc_c : Continuous (pc i z Φ) := by
  obtain ⟨C,h⟩ := c.bounded_above_of_compact_support s
  --> C : ℝ;  h : ∀ (x : Cf (n + 1)), ‖Φ x‖ ≤ C
  exact continuous_of_dominated (bound:=fun y => ‖z y‖*C) (fun _ => Continuous.aestronglyMeasurable (by fun_prop)) (fun _ => .of_forall fun _ => by rw [norm_mul]; grw [h]) (z.integrable.norm.mul_const _) (.of_forall (by fun_prop))
lemma pc_I : Integrable fun x => pc i z Φ x^2 := csI (pc_c i c s z) <| .intro (s.image (f:=i.removeNth) (by unfold Fin.removeNth; fun_prop)) fun x h => by
  --> ⊢ pc i z Φ x = 0
  have this (y) : Φ (ins i y x) = 0 := image_eq_zero_of_notMem_tsupport fun k => h ⟨_,k,by simp⟩
  simp [pc,this]
lemma pauli (S : Finset (Fin (n+1))) (h : ∀ i ∈ S, ∀ j ∈ S, i ≠ j → ∀ x, Φ (x ∘ Equiv.swap i j) = -Φ x) : ∑ i ∈ S, ∫ x, pc i z Φ x^2 ≤ ip z z*∫ x, Φ x^2 := by
  let P (i) (x : Cf (n+1)) := z (x i)*pc i z Φ (i.removeNth x)
  have L (i) : MemLp (P i) 2 := by
    have := pc_c i c s z
    --> this : Continuous (pc i z Φ)
    rw [memLp_two_iff_integrable_sq (Continuous.aestronglyMeasurable (by unfold P Fin.removeNth; fun_prop)),← ins_I i]
    --> ⊢ Integrable (fun p => P i (ins i p.1 p.2) ^ 2) (volume.prod volume)
    simpa [P,mul_pow] using (z.memLp 2).integrable_sq.mul_prod (pc_I i c s z)
  have M : MemLp Φ 2 := c.memLp_of_hasCompactSupport s
  have I {f g : Cf (n+1) → ℝ} (a : MemLp f 2) (b : MemLp g 2) : ⟪a.toLp,b.toLp⟫ = ∫ x, f x*g x := by
    rw [L2.inner_def]; apply integral_congr_ae
    --> ⊢ (fun a_1 => ⟪↑↑(MemLp.toLp f a) a_1, ↑↑(MemLp.toLp g b) a_1⟫) =ᵐ[volume] fun a => f a * g a
    filter_upwards [a.coeFn_toLp,b.coeFn_toLp] with r a b; /-> r : Cf (n + 1);  a : ↑↑(MemLp.toLp f a✝) r = f r;  b : ↑↑(MemLp.toLp g b✝) r = g r  ⊢ ⟪↑↑(MemLp.toLp f a✝) r, ↑↑(MemLp.toLp g b✝) r⟫ = f r * g r -/ simp [a,b,mul_comm]
  have J (i) {g} (b : MemLp g 2) : ⟪(L i).toLp,b.toLp⟫ = ∫ x, pc i z g x*pc i z Φ x := by
    rw [I,ins_i i (f:=fun x => P i x*g x) ((L i).integrable_mul b)]; simp only [P,ins_a,ins_r,mul_right_comm _ (pc _ _ _ _),integral_mul_const]; /-> ⊢ ∫ (x : Cf n), (∫ (a : Space), z a * g (ins i a x)) * pc i z Φ x = ∫ (x : Cf n), pc i z g x * pc i z Φ x -/ rfl
  have O (i) (hi : i ∈ S) : ∑ j ∈ S, ⟪(L i).toLp,(L j).toLp⟫ = ip z z*∫ x, pc i z Φ x^2 := by
    rw [sum_eq_single_of_mem i hi fun j hj e => ?_]
    --> ⊢ ⟪MemLp.toLp (P i) ⋯, MemLp.toLp (P i) ⋯⟫ = (ip z) z * ∫ (x : Cf n), pc i z Φ x ^ 2
    · rw [J,← integral_const_mul]; congr 1; ext x; rw [pc]; /-> x : Cf n  ⊢ (∫ (y : Space), z y * P i (ins i y x)) * pc i z Φ x = (ip z) z * pc i z Φ x ^ 2 -/ simp only [P,ins_a,ins_r,← mul_assoc,integral_mul_const,ip_def,sq]
    --> j : Fin (n + 1);  hj : j ∈ S;  e : j ≠ i  ⊢ ⟪MemLp.toLp (P i) ⋯, MemLp.toLp (P j) ⋯⟫ = 0
    suffices ∀ x, pc i z (P j) x = 0 by simp [J,this]
    intro x
    --> x : Cf n
    obtain ⟨C,hC⟩ := c.bounded_above_of_compact_support s
    --> C : ℝ;  hC : ∀ (x : Cf (n + 1)), ‖Φ x‖ ≤ C
    have := integral_integral_swap (μ:=volume) (ν:=volume) (f:=fun y w => z y*z w*Φ (Function.update (ins i y x) j w)) ((z.integrable.mul_prod z.integrable).mul_bdd (Continuous.aestronglyMeasurable (by fun_prop)) (.of_forall fun _ => hC _))
    --> this : ∫ (x_1 : Space) (y : Space), z x_1 * z y * Φ (Function.update (ins i x_1 x) j y) = ∫ (y : Space) (x_1 : Space), z x_1 * z y * Φ (Function.update (ins i x_1 x) j y)
    have a (w y) : z y*z w*Φ (Function.update (ins i y x) j w) = -(z w*z y*Φ (Function.update (ins i w x) j y)) := by
      rw [← mul_neg,← h i hi j hj e.symm,mul_comm (z y),← ins_u i 0 y,← ins_u i 0 w]; congr 2; funext k
      --> k : Fin (n + 1)
      --> ⊢ Function.update (Function.update (ins i 0 x) i y) j w k = (Function.update (Function.update (ins i 0 x) i w) j y ∘ ⇑(Equiv.swap i j)) k
      simp only [Function.comp,Function.update_apply,Equiv.swap_apply_def]; /-> ⊢ (if k = j then w else if k = i then y else ins i 0 x k) = if (if k = i then j else if k = j then i else k) = j then y else if (if k = i then j else if k = j then i else k) = i then w else ins i 0 x (if k = i then j else if k = j then i else k) -/ grind
    conv_rhs at this => enter [2,w,2,y]; rw [a]
    --> this : … = ∫ (w : Space) (y : Space), -(z w * z y * Φ (Function.update (ins i w x) j y))
    simp only [integral_neg,mul_assoc,integral_const_mul,self_eq_neg] at this
    --> this : ∫ (x_1 : Space), z x_1 * ∫ (a : Space), z a * Φ (Function.update (ins i x_1 x) j a) = 0
    obtain ⟨B,hB⟩ : ∃ B, ∀ y, ins i y x j = B := ⟨_,fun y => ins_ne e y x⟩
    have u (w v) : ins j w (j.removeNth v) = Function.update v j w := by simp [ins]
    simp only [pc,P,hB,u,mul_left_comm _ (z B),integral_const_mul,this,mul_zero]
  have := real_inner_mul_inner_self_le (∑ i ∈ S, (L i).toLp) M.toLp
  --> this : ⟪∑ i ∈ S, MemLp.toLp (P i) ⋯, MemLp.toLp Φ M⟫ * ⟪∑ i ∈ S, MemLp.toLp (P i) ⋯, MemLp.toLp Φ M⟫ ≤ ⟪∑ i ∈ S, MemLp.toLp (P i) ⋯, ∑ i ∈ S, MemLp.toLp (P i) ⋯⟫ * ⟪MemLp.toLp Φ M, MemLp.toLp Φ M⟫
  simp only [sum_inner] at this; simp only [inner_sum] at this
  --> this : (∑ i ∈ S, ⟪MemLp.toLp (P i) ⋯, MemLp.toLp Φ M⟫) * ∑ i ∈ S, ⟪MemLp.toLp (P i) ⋯, MemLp.toLp Φ M⟫ ≤ (∑ x ∈ S, ∑ i ∈ S, ⟪MemLp.toLp (P x) ⋯, MemLp.toLp (P i) ⋯⟫) * ⟪MemLp.toLp Φ M, MemLp.toLp Φ M⟫
  rw [sum_congr rfl O,← mul_sum,I M M] at this; simp only [J,← sq] at this
  --> this : (∑ x ∈ S, ∫ (x_1 : Cf n), pc x z Φ x_1 ^ 2) ^ 2 ≤ ((ip z) z * ∑ x ∈ S, ∫ (x_1 : Cf n), pc x z Φ x_1 ^ 2) * ∫ (x : Cf (n + 1)), Φ x ^ 2
  have p : 0 ≤ ip z z*∫ x, Φ x^2 := mul_nonneg (ip_0 z) (by positivity)
  by_contra! k; /-> k : (ip z) z * ∫ (x : Cf (n + 1)), Φ x ^ 2 < ∑ i ∈ S, ∫ (x : Cf n), pc i z Φ x ^ 2  ⊢ False -/ nlinarith
end
def d1 {n} (Φ : Cf n → ℝ) (i : Fin n) (k : Fin 3) (x : Cf n) := fderiv ℝ Φ x (Pi.single i (ee k))
lemma d1_I {n} {Φ : Cf n → ℝ} (c : ContDiff ℝ (⊤:ℕ∞) Φ) (s : HasCompactSupport Φ) (i k) : Integrable fun x => d1 Φ i k x^2 :=
  csI ((c.continuous_fderiv (by simp)).clm_apply continuous_const) (s.fderiv_apply ℝ _)
lemma cs2 {n} {Φ : Cf n → ℝ} (s : HasCompactSupport Φ) : HasCompactSupport fun x => Φ x^2 := s.comp_left (g:=(·^2)) (by simp)
def mas := particles.mass
def chg : Fin 25 → ℝ := ![-1, -1, -1, -1, -1, -1, -1, -1, -1, -1, -1, -1, -1, -1, -1, -1, -1, -1, -1, 1, 1, 3, 3, 3, 7]
def lab : Fin 25 → ℕ := ![0, 0, 0, 0, 0, 0, 0, 0, 0, 0, 1, 1, 1, 1, 1, 1, 1, 1, 1, 2, 3, 4, 5, 6, 7]
lemma pot_e (x) : particles.potential x = ∑ i, ∑ j ∈ Iio i, chg i*chg j*‖x i-x j‖⁻¹ := by
  simp only [particles,moving,List.map_nil,List.sum_nil,add_zero,nuclearRepulsion,div_eq_mul_inv]; /-> ⊢ ∑ x_1, ∑ x_2 < x_1, ![-1, -1, -1, -1, -1, -1, -1, -1, -1, -1, -1, -1, -1, -1, -1, -1, -1, -1, -1, 1, 1, 3, 3, 3, 7] x_1 * ![-1, -1, -1, -1, -1, -1, -1, -1, -1, -1, -1, -1, -1, -1, -1, -1, -1, -1, -1, 1, 1, 3, 3, 3, 7] x_2 * ‖x x_1 - x x_2‖⁻¹ = … -/ rfl
lemma all_e (Φ) : particles.Allowed Φ ↔ ∀ i j, i ≠ j → lab i = lab j → ∀ x, Φ (x ∘ Equiv.swap i j) = -Φ x := Iff.rfl
lemma mas_p (i) : 0<particles.mass i := by revert i; simp only [particles,moving,Fin.forall_fin_succ,Matrix.cons_val_zero,Matrix.cons_val_succ]; /-> ⊢ 0 < 1 ∧ 0 < 1 ∧ 0 < 1 ∧ 0 < 1 ∧ 0 < 1 ∧ 0 < 1 ∧ 0 < 1 ∧ 0 < 1 ∧ 0 < 1 ∧ 0 < 1 ∧ 0 < 1 ∧ 0 < 1 ∧ 0 < 1 ∧ 0 < 1 ∧ 0 < 1 ∧ 0 < 1 ∧ 0 < 1 ∧ 0 < 1 ∧ 0 < 1 ∧ 0 < 1836.15267 ∧ 0 < 1836.15267 ∧ 0 < 12786.4 ∧ 0 < 12786.4 ∧ 0 < 12786.4 ∧ 0 < 25519 ∧ ∀ (i : Fin 0), 0 < ![] i -/ norm_num
lemma kin_e (Φ : Cf 25 → ℝ) (x) : kinetic particles.mass Φ x = ∑ i, ∑ k, d1 Φ i k x^2/(2*particles.mass i) := rfl
def zt (t : ℕ) : ℝ := if t=0 then 7 else if t=1 then 3 else 1
lemma VV_m (t) : Measurable (VV t) := Finset.measurable_sum _ fun _ _ => (by fun_prop : Measurable fun r : ℝ => _/r).indicator measurableSet_Ioc
lemma VV_I {E} [MeasurableSpace E] {μ : Measure E} (t) {r f : E → ℝ} (m : Measurable r) (h : Integrable (fun x => (r x)⁻¹*f x) μ) : Integrable (fun x => VV t (r x)*f x) μ := by
  simp only [VV,sum_mul]
  --> ⊢ Integrable (fun x => ∑ i ∈ range nc, (Set.Ioc (rr t i) (rr t (i + 1))).indicator (fun r => vv t i / r) (r x) * f x) μ
  refine integrable_finset_sum _ fun k _ => ((h.const_mul (vv t k)).indicator (m (measurableSet_Ioc (a:=rr t k) (b:=rr t (k+1))))).congr (.of_forall fun x => ?_)
  --> k : ℕ;  x✝ : k ∈ range nc;  x : E
  --> ⊢ (r ⁻¹' Set.Ioc (rr t k) (rr t (k + 1))).indicator (fun x => vv t k * ((r x)⁻¹ * f x)) x = (fun x => (Set.Ioc (rr t k) (rr t (k + 1))).indicator (fun r => vv t k / r) (r x) * f x) x
  simp only [Set.indicator,Set.mem_preimage]; /-> ⊢ (if r x ∈ Set.Ioc (rr t k) (rr t (k + 1)) then vv t k * ((r x)⁻¹ * f x) else 0) = (if r x ∈ Set.Ioc (rr t k) (rr t (k + 1)) then vv t k / r x else 0) * f x -/ split_ifs <;> ring
def WV (R : Cf 6) (y : Space) := ∑ A, VV (ty A) ‖y-R A‖
def ap (x : Cf 19) (R : Cf 6) : Cf 25 := Fin.append x R
lemma ap_l (x R) (i : Fin 19) : ap x R (i.castAdd 6) = x i := Fin.append_left ..
lemma ap_r (x R) (i : Fin 6) : ap x R (i.natAdd 19) = R i := Fin.append_right ..
lemma s25 (f : Fin 25 → ℝ) : ∑ i, f i = ∑ i : Fin 19, f (i.castAdd 6)+∑ i : Fin 6, f (i.natAdd 19) := Fin.sum_univ_add (a:=19) (b:=6) f
lemma ap_ne (i : Fin 19) (j : Fin 6) : i.castAdd 6 ≠ j.natAdd 19 := by simp [Fin.ext_iff]; /-> ⊢ ¬↑i = 19 + ↑j -/ omega
@[simp] lemma ap_e1 : ∀ i j : Fin 19, (i.castAdd 6 : Fin 25) = j.castAdd 6 ↔ i=j := by decide
lemma ap_e2 : ∀ i j : Fin 6, (i.natAdd 19 : Fin 25) = j.natAdd 19 ↔ i=j := by decide
lemma ap_x {x R} {y : Cf 25} (a : ∀ i : Fin 19, x i = y (i.castAdd 6)) (b : ∀ i : Fin 6, R i = y (i.natAdd 19)) : ap x R = y :=
  funext (Fin.addCases (m:=19) (n:=6) (fun i => (ap_l ..).trans (a i)) fun i => (ap_r ..).trans (b i))
lemma pot_ap (x R) : particles.potential (ap x R) = ∑ i, ∑ j ∈ Iio i, ‖x i-x j‖⁻¹-∑ i, ∑ A, zt (ty A)*‖x i-R A‖⁻¹+∑ A, ∑ B ∈ Iio A, zt (ty A)*zt (ty B)*‖R A-R B‖⁻¹ := by
  have a (i : Fin 19) : chg (i.castAdd 6) = -1 := by fin_cases i <;> rfl
  have b (i : Fin 6) : chg (i.natAdd 19) = zt (ty i) := by fin_cases i <;> rfl
  have c : ∀ (i : Fin 19) (j : Fin 6), i.castAdd 6<j.natAdd 19 := by decide
  have d : ∀ i j : Fin 19, i.castAdd 6<j.castAdd 6 ↔ i<j := fun _ _ => Iff.rfl
  have d' : ∀ i j : Fin 6, i.natAdd 19<j.natAdd 19 ↔ i<j := by decide
  simp only [pot_e,Iio_s,s25,a,b,ap_l,ap_r,c,(c _ _).not_gt,d,d',if_true,if_false,sum_add_distrib]
  --> ⊢ (∑ x_1, ∑ x_2, if x_2 < x_1 then -1 * -1 * ‖x x_1 - x x_2‖⁻¹ else 0) + ∑ x_1, ∑ x_2, zt (ty x_1) * -1 * ‖R x_1 - x x_2‖⁻¹ + (∑ x, ∑ x, 0 + ∑ x, ∑ x_1, if x_1 < x then zt (ty x) * zt (ty x_1) * ‖R x - R x_1‖⁻¹ else 0) = (∑ x_1, ∑ j, if j < x_1 then ‖x x_1 - x j‖⁻¹ else 0) - ∑ i, ∑ A, zt (ty A) * ‖x i - R A‖⁻¹ + ∑ x, ∑ x_1, if x_1 < x then zt (ty x) * zt (ty x_1) * ‖R x - R x_1‖⁻¹ else 0
  rw [sum_comm (s:=(univ : Finset (Fin 6))) (t:=(univ : Finset (Fin 19)))]; simp [norm_sub_rev (R _) (x _)]; /-> ⊢ (∑ x_1, ∑ x_2, if x_2 < x_1 then ‖x x_1 - x x_2‖⁻¹ else 0) + -∑ x_1, ∑ x_2, zt (ty x_2) * ‖x x_1 - R x_2‖⁻¹ = (∑ x_1, ∑ x_2, if x_2 < x_1 then ‖x x_1 - x x_2‖⁻¹ else 0) - ∑ i, ∑ A, zt (ty A) * ‖x i - R A‖⁻¹ -/ ring
namespace FL
variable (F : FL)
include F
lemma zs {t} (h : t<3) : ∑ a ∈ range 8, qq t a = zt t := by simpa [zt] using F.fzs t h
lemma scr_e {t} (h : t<3) (w) {x} (k : x ≠ 0) : ∑ a ∈ range 8, qq t a*kk (bb t a+w) x = zt t*‖x‖⁻¹-scr t w ‖x‖/‖x‖ := by
  rw [← F.zs h,scr,sum_mul,sum_div,← sum_sub_distrib]; congr! 1; rw [kk_e _ k,ec]; /-> a✝ : x✝ ∈ range 8  ⊢ qq t x✝ * (erf (‖x‖ / √(bb t x✝ + w)) / ‖x‖) = qq t x✝ * ‖x‖⁻¹ - qq t x✝ * (1 - erf (‖x‖ / √(bb t x✝ + w))) / ‖x‖ -/ ring
lemma hole (r : Fin 6 → ℝ) (h : ∀ A, 0<r A) : ∃ w>0, se w+∑ A, scr (ty A) w (r A)/r A ≤ se w0+6*eta+(∑ A, VV (ty A) (r A))/2 := by
  obtain ⟨a,b,c⟩ := F.fw0
  --> a : 0 < w0;  b : 0 < eta;  c : ∀ t < 3, scr t w0 (rr t nc) ≤ eta * rr t nc
  have this (t) (ht : t<3) (r) (h : 0<r) : ∃ w>0, 0 ≤ se w-se w0 ∧ se w-se w0+scr t w r/r ≤ eta+VV t r/2 := by
    rcases F.VV_c ht h with d|⟨k,hk,d,e,f⟩
    --> d : rr t nc < r ∧ VV t r = 0
    · refine ⟨w0,a,by simp,?_⟩
      --> ⊢ se w0 - se w0 + scr t w0 r / r ≤ eta + VV t r / 2
      have := F.scr_m ht ((F.fat t ht).2.2.2.2.ge.trans (F.rmono ht (Nat.zero_le _) le_rfl)) d.1.le a le_rfl
      --> this : scr t w0 r ≤ scr t w0 (rr t nc)
      simp [d.2,div_le_iff₀ h]; /-> ⊢ scr t w0 r ≤ eta * r -/ nlinarith [c t ht,d.1]
    --> k : ℕ;  hk : k < nc;  d : rr t k < r;  e : r ≤ rr t (k + 1);  f : VV t r = vv t k / r
    obtain ⟨u,v,w⟩ := F.fww t ht k hk
    --> u : 0 < ww t k;  v : ww t k ≤ w0
    --> w : 2 * (scr t (ww t k) (rr t k) + rr t (k + 1) * (se (ww t k) - se w0)) ≤ vv t k
    have p : 0 ≤ se (ww t k)-se w0 := by rw [sub_nonneg,se,se]; /-> ⊢ 1 / (√π * √(w0 + w0)) ≤ 1 / (√π * √(ww t k + ww t k)) -/ gcongr
    refine ⟨_,u,p,?_⟩
    --> ⊢ se (ww t k) - se w0 + scr t (ww t k) r / r ≤ eta + VV t r / 2
    have := F.scr_m ht (F.frr t ht k hk).1 d.le u le_rfl
    --> this : scr t (ww t k) r ≤ scr t (ww t k) (rr t k)
    rw [f]; field_simp; /-> ⊢ ((se (ww t k) - se w0) * r + scr t (ww t k) r) * 2 ≤ r * eta * 2 + vv t k -/ nlinarith [mul_pos b h]
  choose w p q s using fun A => this _ (ty3 A) _ (h A)
  --> w : Fin 6 → ℝ;  p : ∀ (A : Fin 6), w A > 0;  q : ∀ (A : Fin 6), 0 ≤ se (w A) - se w0
  --> s : ∀ (A : Fin 6), se (w A) - se w0 + scr (ty A) (w A) (r A) / r A ≤ eta + VV (ty A) (r A) / 2
  obtain ⟨B,m⟩ := Finite.exists_min w
  --> B : Fin 6;  m : ∀ (x : Fin 6), w B ≤ w x
  refine ⟨w B,p B,?_⟩
  --> ⊢ se (w B) + ∑ A, scr (ty A) (w B) (r A) / r A ≤ se w0 + 6 * eta + (∑ A, VV (ty A) (r A)) / 2
  have u := sum_le_sum (s:=univ) fun A _ => (add_le_add le_rfl (div_le_div_of_nonneg_right (F.scr_m (ty3 A) (h A).le le_rfl (p B) (m A)) (h A).le)).trans (s A)
  --> u : ∑ i, (se (w i) - se w0 + scr (ty i) (w B) (r i) / r i) ≤ ∑ i, (eta + VV (ty i) (r i) / 2)
  have v := single_le_sum (fun A _ => q A) (mem_univ B)
  --> v : se (w B) - se w0 ≤ ∑ x, (se (w x) - se w0)
  simp [sum_add_distrib,← sum_div] at u v; /-> u : ∑ x, se (w x) - 6 * se w0 + ∑ x, scr (ty x) (w B) (r x) / r x ≤ 6 * eta + (∑ i, VV (ty i) (r i)) / 2;  v : se (w B) ≤ ∑ x, se (w x) - 6 * se w0 + se w0 -/ linarith
lemma ons {x R} (h : ∀ i j, i ≠ j → ap x R i ≠ ap x R j) : UT R-low-(∑ i, WV R (x i))/2 ≤ particles.potential (ap x R) := by
  have n1 (i A) : x i-R A ≠ 0 := by simpa only [ap_l,ap_r,sub_ne_zero] using h _ _ (ap_ne i A)
  have n2 (i j) (k : j ∈ Iio i) : x i-x j ≠ 0 := by simpa only [ap_l,sub_ne_zero] using h (i.castAdd 6) (j.castAdd 6) (mt (ap_e1 i j).1 (mem_Iio.1 k).ne')
  have n3 (i j) (k : j ∈ Iio i) : R i-R j ≠ 0 := by simpa only [ap_r,sub_ne_zero] using h (i.natAdd 19) (j.natAdd 19) (mt (ap_e2 i j).1 (mem_Iio.1 k).ne')
  choose w p q using fun i => F.hole (fun A => ‖x i-R A‖) fun A => norm_pos_iff.2 (n1 i A)
  --> w : Fin 19 → ℝ;  p : ∀ (i : Fin 19), w i > 0
  --> q : ∀ (i : Fin 19), se (w i) + ∑ A, scr (ty A) (w i) ‖x i - R A‖ / ‖x i - R A‖ ≤ se w0 + 6 * eta + (∑ A, VV (ty A) ‖x i - R A‖) / 2
  have P := kk_p (ι:=Fin 19 ⊕ Fin 6 × Fin 8) (Sum.elim (fun _ => -1) fun p => qq (ty p.1) p.2) (Sum.elim w fun p => bb (ty p.1) p.2) (Sum.elim x fun p => R p.1) (by rintro (i|i); exact p i; /-> i : Fin 6 × Fin 8  ⊢ 0 < Sum.elim w (fun p => bb (ty p.1) ↑p.2) (Sum.inr i) -/ exact (F.fqq _ (ty3 _) _ i.2.2).2)
  --> P : 0 ≤ ∑ i, ∑ j, Sum.elim (fun x => -1) (fun p => qq (ty p.1) ↑p.2) i * Sum.elim (fun x => -1) (fun p => qq (ty p.1) ↑p.2) j * kk (Sum.elim w (fun p => bb (ty p.1) ↑p.2) i + Sum.elim w (fun p => bb (ty p.1) ↑p.2) j) (Sum.elim x (fun p => R p.1) i - Sum.elim x (fun p => R p.1) j)
  simp only [Fintype.sum_sum_type,Sum.elim_inl,Sum.elim_inr,sum_add_distrib] at P
  --> P : 0 ≤ ∑ a₁, ∑ a₁_1, -1 * -1 * kk (w a₁ + w a₁_1) (x a₁ - x a₁_1) + ∑ a₂, ∑ a₁, qq (ty a₂.1) ↑a₂.2 * -1 * kk (bb (ty a₂.1) ↑a₂.2 + w a₁) (R a₂.1 - x a₁) + (∑ a₁, ∑ a₂, -1 * qq (ty a₂.1) ↑a₂.2 * kk (w a₁ + bb (ty a₂.1) ↑a₂.2) (x a₁ - R a₂.1) + ∑ a₂, ∑ a₂_1, qq (ty a₂.1) ↑a₂.2 * qq (ty a₂_1.1) ↑a₂_1.2 * kk (bb (ty a₂.1) ↑a₂.2 + bb (ty a₂_1.1) ↑a₂_1.2) (R a₂.1 - R a₂_1.1))
  rw [sum_comm (s:=(univ : Finset (Fin 6 × Fin 8))) (t:=(univ : Finset (Fin 19)))] at P
  --> P : 0 ≤ … + ∑ y, ∑ x_1, qq (ty x_1.1) ↑x_1.2 * -1 * kk (bb (ty x_1.1) ↑x_1.2 + w y) (R x_1.1 - x y) + …
  simp only [kk_s _ (R _) (x _),add_comm (w _) (bb _ _),neg_mul,mul_neg,one_mul,mul_one,neg_neg,sum_neg_distrib,Fintype.sum_prod_type] at P
  --> P : 0 ≤ ∑ x_1, ∑ x_2, kk (w x_1 + w x_2) (x x_1 - x x_2) + -∑ x_1, ∑ x_2, ∑ x_3, qq (ty x_2) ↑x_3 * kk (bb (ty x_2) ↑x_3 + w x_1) (x x_1 - R x_2) + (-∑ x_1, ∑ x_2, ∑ x_3, qq (ty x_2) ↑x_3 * kk (bb (ty x_2) ↑x_3 + w x_1) (x x_1 - R x_2) + ∑ x, ∑ x_1, ∑ x_2, ∑ x_3, qq (ty x) ↑x_1 * qq (ty x_2) ↑x_3 * kk (bb (ty x) ↑x_1 + bb (ty x_2) ↑x_3) (R x - R x_2))
  have e1 i A := F.scr_e (ty3 A) (w i) (n1 i A)
  --> e1 : ∀ (i : Fin 19) (A : Fin 6), ∑ a ∈ range 8, qq (ty A) a * kk (bb (ty A) a + w i) (x i - R A) = zt (ty A) * ‖x i - R A‖⁻¹ - scr (ty A) (w i) ‖x i - R A‖ / ‖x i - R A‖
  simp only [sum_range] at e1; simp only [e1,sum_sub_distrib] at P
  --> e1 : ∀ (i : Fin 19) (A : Fin 6), ∑ i_1, qq (ty A) ↑i_1 * kk (bb (ty A) ↑i_1 + w i) (x i - R A) = …
  --> P : 0 ≤ … + -(∑ x_1, ∑ x_2, zt (ty x_2) * ‖x x_1 - R x_2‖⁻¹ - ∑ x_1, ∑ x_2, scr (ty x_2) (w x_1) ‖x x_1 - R x_2‖ / ‖x x_1 - R x_2‖) + (-(∑ x_1, ∑ x_2, zt (ty x_2) * ‖x x_1 - R x_2‖⁻¹ - ∑ x_1, ∑ x_2, scr (ty x_2) (w x_1) ‖x x_1 - R x_2‖ / ‖x x_1 - R x_2‖) + …)
  have e2 := tri (fun i j => kk (w i+w j) (x i-x j)) fun i j => by rw [kk_s,add_comm]
  --> e2 : ∑ i, ∑ j, kk (w i + w j) (x i - x j) = 2 * ∑ i, ∑ j < i, kk (w i + w j) (x i - x j) + ∑ i, kk (w i + w i) (x i - x i)
  have e3 := tri (fun A B => ∑ a ∈ range 8, ∑ b ∈ range 8, qq (ty A) a*qq (ty B) b*kk (bb (ty A) a+bb (ty B) b) (R A-R B)) fun A B => by rw [sum_comm]; congr! 2; rw [kk_s]; /-> A B : Fin 6;  x✝¹ : ℕ;  a✝¹ : x✝¹ ∈ range 8;  x✝ : ℕ;  a✝ : x✝ ∈ range 8  ⊢ qq (ty A) x✝ * qq (ty B) x✝¹ * kk (bb (ty A) x✝ + bb (ty B) x✝¹) (R B - R A) = qq (ty B) x✝¹ * qq (ty A) x✝ * kk (bb (ty B) x✝¹ + bb (ty A) x✝) (R B - R A) -/ ring_nf
  --> e3 : ∑ i, ∑ j, ∑ a ∈ range 8, ∑ b ∈ range 8, qq (ty i) a * qq (ty j) b * kk (bb (ty i) a + bb (ty j) b) (R i - R j) = 2 * ∑ i, ∑ j < i, ∑ a ∈ range 8, ∑ b ∈ range 8, qq (ty i) a * qq (ty j) b * kk (bb (ty i) a + bb (ty j) b) (R i - R j) + ∑ i, ∑ a ∈ range 8, ∑ b ∈ range 8, qq (ty i) a * qq (ty i) b * kk (bb (ty i) a + bb (ty i) b) (R i - R i)
  have e4 (A B) (k : B ∈ Iio A) : ∑ a ∈ range 8, ∑ b ∈ range 8, qq (ty A) a*qq (ty B) b*kk (bb (ty A) a+bb (ty B) b) (R A-R B) = zt (ty A)*zt (ty B)*‖R A-R B‖⁻¹-UU (ty A) (ty B) ‖R A-R B‖ := by
    rw [sum_comm,UU,← F.zs (ty3 B),mul_sum,sum_mul,sum_div,← sum_sub_distrib]; refine sum_congr rfl fun b _ => ?_
    --> b : ℕ;  x✝ : b ∈ range 8
    --> ⊢ ∑ x ∈ range 8, qq (ty A) x * qq (ty B) b * kk (bb (ty A) x + bb (ty B) b) (R A - R B) = zt (ty A) * qq (ty B) b * ‖R A - R B‖⁻¹ - qq (ty B) b * scr (ty A) (bb (ty B) b) ‖R A - R B‖ / ‖R A - R B‖
    simp only [mul_right_comm _ (qq (ty B) b),← sum_mul,F.scr_e (ty3 A) _ (n3 A B k)]; /-> ⊢ (zt (ty A) * ‖R A - R B‖⁻¹ - … / ‖R A - R B‖) * qq (ty B) b = zt (ty A) * ‖R A - R B‖⁻¹ * qq (ty B) b - qq (ty B) b * scr (ty A) (bb (ty B) b) ‖R A - R B‖ / ‖R A - R B‖ -/ ring
  have e5 (t) : ∑ a ∈ range 8, ∑ b ∈ range 8, qq t a*qq t b*kk (bb t a+bb t b) 0 = 2*slf t := by simp only [slf,mul_sum,kk_0]; congr! 2; /-> a✝¹ : x✝¹ ∈ range 8;  a✝ : x✝ ∈ range 8  ⊢ qq t x✝¹ * qq t x✝ * (2 / (√π * √(bb t x✝¹ + bb t x✝))) = 2 * (qq t x✝¹ * qq t x✝ / (√π * √(bb t x✝¹ + bb t x✝))) -/ ring
  rw [sum_congr rfl fun A _ => sum_congr rfl (e4 A)] at e3
  --> e3 : … = 2 * ∑ A, ∑ x < A, (zt (ty A) * zt (ty x) * ‖R A - R x‖⁻¹ - UU (ty A) (ty x) ‖R A - R x‖) + …
  simp only [sub_self,e5,sum_sub_distrib] at e3
  --> e3 : … = 2 * (∑ x, ∑ x_1 < x, zt (ty x) * zt (ty x_1) * ‖R x - R x_1‖⁻¹ - ∑ x, ∑ x_1 < x, UU (ty x) (ty x_1) ‖R x - R x_1‖) + ∑ x, 2 * slf (ty x)
  simp only [sum_range,sum_comm (s:=(univ : Finset (Fin 8))) (t:=(univ : Finset (Fin 6)))] at e3 P
  --> e3 : ∑ x, ∑ x_1, ∑ i, ∑ i_1, qq (ty x) ↑i * qq (ty x_1) ↑i_1 * kk (bb (ty x) ↑i + bb (ty x_1) ↑i_1) (R x - R x_1) = …
  --> P : 0 ≤ … + (… + ∑ x, ∑ y, ∑ x_1, ∑ x_2, qq (ty x) ↑x_1 * qq (ty y) ↑x_2 * kk (bb (ty x) ↑x_1 + bb (ty y) ↑x_2) (R x - R y))
  have e6 : ∑ i, ∑ j ∈ Iio i, kk (w i+w j) (x i-x j) ≤ ∑ i, ∑ j ∈ Iio i, ‖x i-x j‖⁻¹ := by
    gcongr with i _ j k; rw [kk_e _ (n2 i j k)]; grw [erf_1 (by positivity)]; /-> i : Fin 19;  a✝ : i ∈ univ;  j : Fin 19;  k : j ∈ Iio i  ⊢ 1 / ‖x i - x j‖ ≤ ‖x i - x j‖⁻¹ -/ simp
  have e7 : ∑ i, kk (w i+w i) (x i-x i) = 2*∑ i, se (w i) := by simp [kk_0,se,mul_sum,div_eq_mul_inv]
  have e8 : ∑ A, 2*slf (ty A) = 2*(slf 0+3*slf 1+2*slf 2) := by simp [Fin.sum_univ_six,ty]; /-> ⊢ 2 * slf 2 + 2 * slf 2 + 2 * slf 1 + 2 * slf 1 + 2 * slf 1 + 2 * slf 0 = 2 * (slf 0 + 3 * slf 1 + 2 * slf 2) -/ ring
  have Q := sum_le_sum (s:=univ) fun i _ => q i
  --> Q : ∑ i, (se (w i) + ∑ A, scr (ty A) (w i) ‖x i - R A‖ / ‖x i - R A‖) ≤ ∑ i, (se w0 + 6 * eta + (∑ A, VV (ty A) ‖x i - R A‖) / 2)
  simp [sum_add_distrib,← sum_div] at Q
  --> Q : ∑ x, se (w x) + ∑ x_1, ∑ A, scr (ty A) (w x_1) ‖x x_1 - R A‖ / ‖x x_1 - R A‖ ≤ 19 * se w0 + 19 * (6 * eta) + (∑ i, ∑ A, VV (ty A) ‖x i - R A‖) / 2
  simp only [pot_ap,UT,low,WV]; /-> ⊢ 3 * bd 0 + 2 * bd 1 + 3 * bd 2 + 6 * bd 3 + bd 4 + ∑ i, ∑ j < i, UU (ty i) (ty j) ‖R i - R j‖ - (3 * bd 0 + 2 * bd 1 + 3 * bd 2 + 6 * bd 3 + bd 4 + 19 * (se w0 + 6 * eta) + (slf 0 + 3 * slf 1 + 2 * slf 2)) - (∑ i, ∑ A, VV (ty A) ‖x i - R A‖) / 2 ≤ ∑ i, ∑ j < i, ‖x i - x j‖⁻¹ - ∑ i, ∑ A, zt (ty A) * ‖x i - R A‖⁻¹ + ∑ A, ∑ B < A, zt (ty A) * zt (ty B) * ‖R A - R B‖⁻¹ -/ linarith
lemma elec {R : Cf 6} (h : ∀ i j, i ≠ j → R i ≠ R j) {Φ : Cf 19 → ℝ} (c : ContDiff ℝ (⊤:ℕ∞) Φ) (s : HasCompactSupport Φ) (P : Pauli 10 Φ) :
    Integrable (fun x => UT R*Φ x^2-(∑ i, (WV R (x i)*Φ x^2-∑ k, d1 Φ i k x^2))/2) ∧ 0 ≤ ∫ x, UT R*Φ x^2-(∑ i, (WV R (x i)*Φ x^2-∑ k, d1 Φ i k x^2))/2 := by
  have c0 := c.continuous
  --> c0 : Continuous Φ
  have I (i : Fin 19) : Integrable fun x : Cf 19 => WV R (x i)*Φ x^2-∑ k, d1 Φ i k x^2 := by
    simp only [WV,sum_mul]
    --> ⊢ Integrable (fun x => ∑ i_1, VV (ty i_1) ‖x i - R i_1‖ * Φ x ^ 2 - ∑ k, d1 Φ i k x ^ 2) volume
    exact (integrable_finset_sum _ fun A _ => VV_I _ (by fun_prop) (cou3 i (c0.fun_pow 2) (cs2 s) (g:=fun _ => R A) continuous_const fun _ _ => rfl)).sub' (integrable_finset_sum _ fun k _ => d1_I c s i k)
  have I1 := (csI c0 s).const_mul (UT R)
  --> I1 : Integrable (fun x => UT R * Φ x ^ 2) volume
  have I2 := (integrable_finset_sum univ fun i _ => I i).div_const 2
  --> I2 : Integrable (fun x => (∑ i, (WV R (x i) * Φ x ^ 2 - ∑ k, d1 Φ i k x ^ 2)) / 2) volume
  refine ⟨I1.sub I2,?_⟩
  --> ⊢ 0 ≤ ∫ (x : Cf 19), UT R * Φ x ^ 2 - (∑ i, (WV R (x i) * Φ x ^ 2 - ∑ k, d1 Φ i k x ^ 2)) / 2
  rw [integral_sub I1 I2,integral_div,integral_const_mul,integral_finset_sum _ fun i _ => I i,sub_nonneg]
  --> ⊢ (∑ i, ∫ (a : Cf 19), WV R (a i) * Φ a ^ 2 - ∑ k, d1 Φ i k a ^ 2) / 2 ≤ UT R * ∫ (a : Cf 19), Φ a ^ 2
  obtain ⟨n,z,z1,z2⟩ := F.mol h
  --> n : ℕ;  z : Fin n → Sch;  z1 : ∑ i, (ip (z i)) (z i) ≤ UT R
  --> z2 : ∀ (ψ : Sch), (fun ψ => ∑ i, ((ep (ty i) + eq (ty i)) * (ip (K ψ)) ψ + af (ty i) (Vt (ty i)) ((tr (-R i)) ψ)) - (ip (K ψ)) ψ) ψ ≤ ∑ i, (ip (z i)) ψ ^ 2
  have A (i : Fin 19) : ∫ x : Cf 19, WV R (x i)*Φ x^2-∑ k, d1 Φ i k x^2 ≤ ∑ j, ∫ x, pc i (z j) Φ x^2 := by
    rw [ins_i i (I i),← integral_finset_sum _ fun _ _ => pc_I i c0 s _]
    --> ⊢ ∫ (x : Cf 18) (y : Space), WV R (ins i y x i) * Φ (ins i y x) ^ 2 - ∑ k, d1 Φ i k (ins i y x) ^ 2 ≤ ∫ (a : Cf 18), ∑ i_1, pc i (z i_1) Φ a ^ 2
    refine integral_mono ((ins_I i).2 (I i)).integral_prod_right (integrable_finset_sum _ fun _ _ => pc_I i c0 s _) fun x => ?_
    --> x : Cf 18  ⊢ ∫ (y : Space), … ≤ ∑ i_1, pc i (z i_1) Φ x ^ 2
    have s' : HasCompactSupport fun y => Φ (ins i y x) := .intro (s.image (continuous_apply i)) fun y h => image_eq_zero_of_notMem_tsupport fun k => h ⟨_,k,by simp⟩
    let ψ : Sch := s'.toSchwartzMap (c.comp (g:=Φ) (f:=fun y => ins i y x) (by simp only [← funext fun y => ins_u i 0 y x]; /-> ⊢ ContDiff ℝ (↑⊤) (Function.update (ins i 0 x) i) -/ exact contDiff_update _ _ _))
    refine le_trans ?_ (z2 ψ)
    --> ⊢ … ≤ (fun ψ => ∑ i, ((ep (ty i) + eq (ty i)) * (ip (K ψ)) ψ + af (ty i) (Vt (ty i)) ((tr (-R i)) ψ)) - (ip (K ψ)) ψ) ψ
    have d (k y) : d1 Φ i k (ins i y x) = dd (ee k) ψ y := by
      rw [d1,dd_ap,← (c.differentiable (by simp) _).lineDeriv_eq_fderiv,← ψ.differentiableAt.lineDeriv_eq_fderiv,lineDeriv,lineDeriv]
      --> ⊢ deriv (fun t => Φ (ins i y x + t • Pi.single i (ee k))) 0 = deriv (fun t => ψ (y + t • ee k)) 0
      congr 1; funext t; apply congrArg Φ; funext j; /-> t : ℝ;  j : Fin 19  ⊢ (ins i y x + t • Pi.single i (ee k)) j = ins i (y + t • ee k) x j -/ induction j using i.succAboveCases <;> simp
    have J (t) (ψ : Sch) (B) : Integrable fun y => VV t ‖y-B‖*ψ y^2 := VV_I t (by fun_prop) (by
      --> d : ∀ (k : Fin 3) (y : Space), d1 Φ i k (ins i y x) = ((dd (ee k)) ψ✝) y;  t : ℕ;  B : Space
      --> ⊢ Integrable (fun x => ‖x - B‖⁻¹ * ψ x ^ 2) volume
      obtain ⟨_,h⟩ := cou1 (SchwartzMap.smulLeftCLM ℝ ψ ψ)
      --> w✝ : ℝ
      --> h : ∀ (B : Space), Integrable (fun x => ((SchwartzMap.smulLeftCLM ℝ ⇑ψ) ψ) x * ‖x - B‖⁻¹) volume ∧ ∫ (x : Space), ‖((SchwartzMap.smulLeftCLM ℝ ⇑ψ) ψ) x * ‖x - B‖⁻¹‖ ≤ w✝
      simpa [ψ.hasTemperateGrowth,sq,mul_comm] using (h B).1)
    have e (y) : Φ (ins i y x) = ψ y := rfl
    simp only [d,e,ins_a,WV,sum_mul,sq (dd _ _ _)]
    --> ⊢ ∫ (y : Space), ∑ i, VV (ty i) ‖y - R i‖ * ψ y ^ 2 - ∑ x, ((dd (ee x)) ψ) y * ((dd (ee x)) ψ) y ≤ …
    rw [integral_sub (integrable_finset_sum _ fun _ _ => J ..) (integrable_finset_sum _ fun _ _ => sI _ _),integral_finset_sum _ fun _ _ => J ..,integral_finset_sum _ fun _ _ => sI _ _]
    --> ⊢ (∑ i, ∫ (a : Space), VV (ty i) ‖a - R i‖ * ψ a ^ 2) - ∑ i, ∫ (a : Space), ((dd (ee i)) ψ) a * ((dd (ee i)) ψ) a ≤ …
    refine sub_le_sub (sum_le_sum fun A _ => ?_) (ip_K ψ ψ).le
    --> A : Fin 6;  x✝ : A ∈ univ
    --> ⊢ ∫ (a : Space), VV (ty A) ‖a - R A‖ * ψ a ^ 2 ≤ (ep (ty A) + eq (ty A)) * (ip (K ψ)) ψ + af (ty A) (Vt (ty A)) ((tr (-R A)) ψ)
    have := F.atom (ty3 A) (ψ:=tr (-R A) ψ) (s'.comp_homeomorph (Homeomorph.subRight (-R A))) (by simpa only [sub_zero] using J (ty A) (tr (-R A) ψ) 0)
    --> this : ∫ (x : Space), VV (ty A) ‖x‖ * ((tr (-R A)) ψ) x ^ 2 ≤ (ep (ty A) + eq (ty A)) * (ip (K ((tr (-R A)) ψ))) ((tr (-R A)) ψ) + af (ty A) (Vt (ty A)) ((tr (-R A)) ψ)
    rw [K_tr,ip_tr] at this; rw [← integral_add_right_eq_self _ (R A)]; /-> this : … ≤ (ep (ty A) + eq (ty A)) * (ip (K ψ)) ψ + …  ⊢ ∫ (x : Space), VV (ty A) ‖x + R A - R A‖ * ψ (x + R A) ^ 2 ∂volume ≤ … -/ simpa using this
  grw [sum_le_sum fun i _ => A i,← z1]; rw [sum_comm,sum_div,sum_mul]; refine sum_le_sum fun j _ => ?_
  --> j : Fin n;  x✝ : j ∈ univ
  --> ⊢ (∑ x, ∫ (x_1 : Cf 18), pc x (z j) Φ x_1 ^ 2) / 2 ≤ (ip (z j)) (z j) * ∫ (a : Cf 19), Φ a ^ 2
  rw [← sum_filter_add_sum_filter_not _ fun i : Fin 19 => i.val<10]
  --> ⊢ ((∑ x with ↑x < 10, …) + ∑ x with ¬↑x < 10, ∫ (x_1 : Cf 18), pc x (z j) Φ x_1 ^ 2) / 2 ≤ …
  have a := pauli c0 s (z j) (univ.filter fun i => i.val<10) fun i a j b e => P i j e (by simp at a b; /-> x✝ : j✝ ∈ univ;  i j : Fin (18 + 1);  e : i ≠ j;  a : ↑i < 10;  b : ↑j < 10  ⊢ ↑i < 10 ↔ ↑j < 10 -/ omega)
  --> a : ∑ i with ↑i < 10, ∫ (x : Cf 18), pc i (z j) Φ x ^ 2 ≤ (ip (z j)) (z j) * ∫ (x : Cf (18 + 1)), Φ x ^ 2
  have b := pauli c0 s (z j) (univ.filter fun i => ¬ i.val<10) fun i a j b e => P i j e (by simp at a b; /-> x✝ : j✝ ∈ univ;  a✝ : ∑ i with ↑i < 10, ∫ (x : Cf 18), pc i (z j✝) Φ x ^ 2 ≤ (ip (z j✝)) (z j✝) * ∫ (x : Cf (18 + 1)), Φ x ^ 2;  i j : Fin (18 + 1);  e : i ≠ j;  a : 10 ≤ ↑i;  b : 10 ≤ ↑j  ⊢ ↑i < 10 ↔ ↑j < 10 -/ omega)
  --> b : ∑ i with ¬↑i < 10, ∫ (x : Cf 18), pc i (z j) Φ x ^ 2 ≤ (ip (z j)) (z j) * ∫ (x : Cf (18 + 1)), Φ x ^ 2
  linarith
lemma lower {Ψ} (h : particles.IsState Ψ) : -low ≤ particles.energy Ψ := by
  obtain ⟨c,s,P,N⟩ := h
  --> c : ContDiff ℝ (↑⊤) Ψ;  s : HasCompactSupport Ψ;  P : particles.Allowed Ψ
  --> N : ∫ (x : Fin 25 → Space), Ψ x ^ 2 = 1
  have c0 := c.continuous
  --> c0 : Continuous Ψ
  have I : Integrable fun x => kinetic particles.mass Ψ x+particles.potential x*Ψ x^2 := by
    simp only [kin_e,pot_e,sum_mul,mul_assoc (_*_)]
    --> ⊢ Integrable (fun x => ∑ i, ∑ k, d1 Ψ i k x ^ 2 / (2 * particles.mass i) + ∑ x_1, ∑ x_2 < x_1, chg x_1 * chg x_2 * (‖x x_1 - x x_2‖⁻¹ * Ψ x ^ 2)) volume
    exact (integrable_finset_sum _ fun i _ => integrable_finset_sum _ fun k _ => (d1_I c s i k).div_const _).fun_add (integrable_finset_sum _ fun i _ => integrable_finset_sum _ fun j h => (cou3 i (c0.fun_pow 2) (cs2 s) (continuous_apply j) (ins_ne (mem_Iio.1 h).ne)).const_mul _)
  have J := (csI c0 s).const_mul low
  --> J : Integrable (fun x => low * Ψ x ^ 2) volume
  suffices 0 ≤ ∫ x, kinetic particles.mass Ψ x+particles.potential x*Ψ x^2+low*Ψ x^2 by
    --> this : 0 ≤ ∫ (x : Fin 25 → Space), kinetic particles.mass Ψ x + particles.potential x * Ψ x ^ 2 + low * Ψ x ^ 2
    rw [integral_add I J,integral_const_mul,N] at this; rw [Particles.energy]; /-> this : 0 ≤ (∫ (a : Fin 25 → Space), kinetic particles.mass Ψ a + particles.potential a * Ψ a ^ 2) + low * 1  ⊢ -low ≤ ∫ (x : Fin 25 → Space), kinetic particles.mass Ψ x + particles.potential x * Ψ x ^ 2 -/ linarith
  obtain ⟨e,m,he⟩ : ∃ e : Cf 6 × Cf 19 ≃ᵐ Cf 25, MeasurePreserving e (volume.prod volume) volume ∧ ∀ R x, ap x R = e (R,x) :=
    ⟨MeasurableEquiv.prodComm.trans ((MeasurableEquiv.sumPiEquivProdPi fun _ => Space).symm.trans (MeasurableEquiv.piCongrLeft (fun _ => Space) (finSumFinEquiv (m:=19) (n:=6)))),
    ((volume_measurePreserving_piCongrLeft (fun _ => Space) (finSumFinEquiv (m:=19) (n:=6))).comp (volume_measurePreserving_sumPiEquivProdPi_symm fun _ => Space)).comp Measure.measurePreserving_swap,
    fun R x => ap_x (fun i => (Equiv.piCongrLeft_sumInl (fun _ => Space) (finSumFinEquiv (m:=19) (n:=6)) x R i).symm) fun i => (Equiv.piCongrLeft_sumInr (fun _ => Space) (finSumFinEquiv (m:=19) (n:=6)) x R i).symm⟩
  have L := (m.integrable_comp_emb e.measurableEmbedding).2 (I.fun_add J)
  --> L : Integrable ((fun i => kinetic particles.mass Ψ i + particles.potential i * Ψ i ^ 2 + low * Ψ i ^ 2) ∘ ⇑e) (volume.prod volume)
  simp only [Function.comp_def] at L
  --> L : Integrable (fun x => kinetic particles.mass Ψ (e x) + particles.potential (e x) * Ψ (e x) ^ 2 + low * Ψ (e x) ^ 2) (volume.prod volume)
  rw [← m.integral_comp',integral_prod _ L]; apply integral_nonneg_of_ae
  --> ⊢ 0 ≤ᵐ[volume] fun x => ∫ (y : Cf 19), kinetic particles.mass Ψ (e (x, y)) + particles.potential (e (x, y)) * Ψ (e (x, y)) ^ 2 + low * Ψ (e (x, y)) ^ 2
  filter_upwards [L.prod_right_ae,ae_ne2,Measure.ae_ae_of_ae_prod (m.quasiMeasurePreserving.ae ae_ne2)] with R i n1 n2
  --> R : Cf 6
  --> i : Integrable (fun y => kinetic particles.mass Ψ (e (R, y)) + particles.potential (e (R, y)) * Ψ (e (R, y)) ^ 2 + low * Ψ (e (R, y)) ^ 2) volume
  --> n1 : ∀ (i j : Fin 6), i ≠ j → R i ≠ R j
  --> n2 : ∀ᵐ (y : Cf 19), ∀ (i j : Fin 25), i ≠ j → e (R, y) i ≠ e (R, y) j
  --> ⊢ 0 R ≤ ∫ (y : Cf 19), kinetic particles.mass Ψ (e (R, y)) + particles.potential (e (R, y)) * Ψ (e (R, y)) ^ 2 + low * Ψ (e (R, y)) ^ 2
  simp only [← he] at i n2 ⊢
  --> i : Integrable (fun y => kinetic particles.mass Ψ (ap y R) + particles.potential (ap y R) * Ψ (ap y R) ^ 2 + low * Ψ (ap y R) ^ 2) volume
  --> n2 : ∀ᵐ (y : Cf 19), ∀ (i j : Fin 25), i ≠ j → ap y R i ≠ ap y R j
  --> ⊢ 0 R ≤ ∫ (y : Cf 19), kinetic particles.mass Ψ (ap y R) + particles.potential (ap y R) * Ψ (ap y R) ^ 2 + low * Ψ (ap y R) ^ 2
  have c' : ContDiff ℝ (⊤:ℕ∞) fun x => Ψ (ap x R) := c.comp (contDiff_pi.2 (Fin.addCases (m:=19) (n:=6) (fun i => by simp only [ap_l]; fun_prop) fun i => by simp only [ap_r]; /-> i : Fin 6  ⊢ ContDiff ℝ ↑⊤ fun x => R i -/ fun_prop))
  obtain ⟨a,b⟩ := F.elec n1 c' (.intro (s.image (f:=fun x (i : Fin 19) => x (i.castAdd 6)) (by fun_prop)) fun y h => image_eq_zero_of_notMem_tsupport fun k => h ⟨_,k,funext (ap_l y R)⟩) fun i j n l x => by
    --> i j : Fin 19;  n : i ≠ j;  l : ↑i < 10 ↔ ↑j < 10;  x : Fin 19 → Space
    --> ⊢ Ψ (ap (x ∘ ⇑(Equiv.swap i j)) R) = -Ψ (ap x R)
    refine Eq.trans (congrArg Ψ (ap_x (fun k => ?_) fun k => ?_)) ((all_e _).1 P (i.castAdd 6) (j.castAdd 6) (mt (ap_e1 i j).1 n) (by clear n; revert i j; decide) _)
    --> k : Fin 19
    --> ⊢ (x ∘ ⇑(Equiv.swap i j)) k = (ap x R ∘ ⇑(Equiv.swap (Fin.castAdd 6 i) (Fin.castAdd 6 j))) (Fin.castAdd 6 k)
    · simp only [Function.comp,(Fin.castAdd_injective 19 6).swap_apply,ap_l]
    --> k : Fin 6  ⊢ R k = (ap x R ∘ ⇑(Equiv.swap (Fin.castAdd 6 i) (Fin.castAdd 6 j))) (Fin.natAdd 19 k)
    · simp only [Function.comp,Equiv.swap_apply_of_ne_of_ne (ap_ne i k).symm (ap_ne j k).symm,ap_r]
  --> a : Integrable (fun x => UT R * Ψ (ap x R) ^ 2 - (∑ i, (WV R (x i) * Ψ (ap x R) ^ 2 - ∑ k, d1 (fun x => Ψ (ap x R)) i k x ^ 2)) / 2) volume
  --> b : 0 ≤ ∫ (x : Cf 19), UT R * Ψ (ap x R) ^ 2 - (∑ i, (WV R (x i) * Ψ (ap x R) ^ 2 - ∑ k, d1 (fun x => Ψ (ap x R)) i k x ^ 2)) / 2
  refine b.trans (integral_mono_ae a i (n2.mono fun x h => ?_))
  --> x : Cf 19;  h : ∀ (i j : Fin 25), i ≠ j → ap x R i ≠ ap x R j
  --> ⊢ (fun x => UT R * Ψ (ap x R) ^ 2 - (∑ i, (WV R (x i) * Ψ (ap x R) ^ 2 - ∑ k, d1 (fun x => Ψ (ap x R)) i k x ^ 2)) / 2) x ≤ (fun y => …) x
  have d (i k) : d1 (fun x => Ψ (ap x R)) i k x = d1 Ψ (i.castAdd 6) k (ap x R) := by
    rw [d1,d1,← (c.differentiable (by simp) _).lineDeriv_eq_fderiv,← (c'.differentiable (by simp) _).lineDeriv_eq_fderiv,lineDeriv,lineDeriv]
    --> ⊢ deriv (fun t => Ψ (ap (x + t • Pi.single i (ee k)) R)) 0 = deriv (fun t => Ψ (ap x R + t • Pi.single (Fin.castAdd 6 i) (ee k))) 0
    congr 1; funext t; refine congrArg Ψ (ap_x (fun j => ?_) fun j => ?_)
    --> t : ℝ;  j : Fin 19
    --> ⊢ (x + t • Pi.single i (ee k)) j = (ap x R + t • Pi.single (Fin.castAdd 6 i) (ee k)) (Fin.castAdd 6 j)
    · simp [ap_l,Pi.single_apply]
    --> t : ℝ;  j : Fin 6  ⊢ R j = (ap x R + t • Pi.single (Fin.castAdd 6 i) (ee k)) (Fin.natAdd 19 j)
    · simp [ap_r,(ap_ne i j).symm]
  have m1 (i : Fin 19) : particles.mass (i.castAdd 6) = 1 := by fin_cases i <;> rfl
  have p : 0 ≤ ∑ i : Fin 6, ∑ k, d1 Ψ (i.natAdd 19) k (ap x R)^2/(2*particles.mass (i.natAdd 19)) := sum_nonneg fun i _ => by have := mas_p (i.natAdd 19); /-> i : Fin 6;  x✝ : i ∈ univ;  this : 0 < particles.mass (Fin.natAdd 19 i)  ⊢ 0 ≤ ∑ k, d1 Ψ (Fin.natAdd 19 i) k (ap x R) ^ 2 / (2 * particles.mass (Fin.natAdd 19 i)) -/ positivity
  simp only [kin_e,s25,d,m1,sum_sub_distrib,← sum_mul,← sum_div] at p ⊢
  --> p : 0 ≤ ∑ x_1, (∑ i, d1 Ψ (Fin.natAdd 19 x_1) i (ap x R) ^ 2) / (2 * particles.mass (Fin.natAdd 19 x_1))
  --> ⊢ UT R * Ψ (ap x R) ^ 2 - ((∑ i, WV R (x i)) * Ψ (ap x R) ^ 2 - ∑ x_1, ∑ x_2, d1 Ψ (Fin.castAdd 6 x_1) x_2 (ap x R) ^ 2) / 2 ≤ (∑ i, ∑ i_1, d1 Ψ (Fin.castAdd 6 i) i_1 (ap x R) ^ 2) / (2 * 1) + ∑ i, (∑ i_1, d1 Ψ (Fin.natAdd 19 i) i_1 (ap x R) ^ 2) / (2 * particles.mass (Fin.natAdd 19 i)) + particles.potential (ap x R) * Ψ (ap x R) ^ 2 + low * Ψ (ap x R) ^ 2
  linear_combination p+Ψ (ap x R)^2*F.ons h
end FL
lemma pr1 {n} (f : Fin n → Space → ℝ) (i) (g : Space → ℝ) (x : Cf n) : (∏ k, f k (x k))*g (x i) = ∏ k, (if k=i then fun y => f k y*g y else f k) (x k) := by
  rw [← mul_prod_erase _ _ (mem_univ i),← mul_prod_erase _ _ (mem_univ i),mul_right_comm]; congr 1; /-> ⊢ f i (x i) * g (x i) = (if i = i then fun y => f i y * g y else f i) (x i) -/ simp
  --> ⊢ ∏ x_1 ∈ univ.erase i, f x_1 (x x_1) = ∏ x_1 ∈ univ.erase i, (if x_1 = i then fun y => f x_1 y * g y else f x_1) (x x_1)
  exact prod_congr rfl fun k h => by simp [ne_of_mem_erase h]
lemma in1 {n} (f : Fin n → Space → ℝ) (i) (g : Space → ℝ) : ∫ x : Cf n, (∏ k, f k (x k))*g (x i) = (∫ y, f i y*g y)*∏ k, if k=i then 1 else ∫ y, f k y := by
  simp only [pr1]; rw [integral_fintype_prod_volume_eq_prod,← mul_prod_erase _ _ (mem_univ i),← mul_prod_erase _ _ (mem_univ i)]; simp only [if_true,one_mul]; congr 1
  --> ⊢ ∏ x ∈ univ.erase i, ∫ (x_1 : Space), (if x = i then fun y => f x y * g y else f x) x_1 = ∏ x ∈ univ.erase i, if x = i then 1 else ∫ (y : Space), f x y
  exact prod_congr rfl fun k h => by simp [ne_of_mem_erase h]
lemma in2 {n} (f : Fin (n+1) → Sch) {i j} (h : j ≠ i) : ∫ x : Cf (n+1), (∏ k, f k (x k))*‖x i-x j‖⁻¹ = (∫ y, f j y*∫ x, f i x*‖x-y‖⁻¹)*∏ k, if k=i ∨ k=j then 1 else ∫ y, f k y := by
  rw [ins_i i (cou2 i f (continuous_apply j) (ins_ne h))]
  --> ⊢ ∫ (x : Cf n) (y : Space), (∏ k, (f k) (ins i y x k)) * ‖ins i y x i - ins i y x j‖⁻¹ = …
  obtain ⟨j,rfl⟩ := Fin.exists_succAbove_eq h
  --> j : Fin n;  h : i.succAbove j ≠ i
  --> ⊢ ∫ (x : Cf n) (y : Space), (∏ k, (f k) (ins i y x k)) * ‖ins i y x i - ins i y x (i.succAbove j)‖⁻¹ = (∫ (y : Space), (f (i.succAbove j)) y * ∫ (x : Space), (f i) x * ‖x - y‖⁻¹) * ∏ k, if k = i ∨ k = i.succAbove j then 1 else ∫ (y : Space), (f k) y
  simp only [Fin.prod_univ_succAbove _ i,ins_a,ins_b,mul_right_comm _ (Finset.prod _ _),integral_mul_const]
  --> ⊢ ∫ (x : Cf n), (∫ (a : Space), (f i) a * ‖a - x j‖⁻¹) * ∏ x_1, (f (i.succAbove x_1)) (x x_1) = … * ((if True ∨ i = i.succAbove j then 1 else ∫ (y : Space), (f i) y) * ∏ i_1, if i.succAbove i_1 = i ∨ i.succAbove i_1 = i.succAbove j then 1 else ∫ (y : Space), (f (i.succAbove i_1)) y)
  have := in1 (fun k => f (i.succAbove k)) j fun y => ∫ x, f i x*‖x-y‖⁻¹
  --> this : ∫ (x : Cf n), (∏ k, (f (i.succAbove k)) (x k)) * ∫ (x_1 : Space), (f i) x_1 * ‖x_1 - x j‖⁻¹ = (∫ (y : Space), (f (i.succAbove j)) y * ∫ (x : Space), (f i) x * ‖x - y‖⁻¹) * ∏ k, if k = j then 1 else ∫ (y : Space), (f (i.succAbove k)) y
  simp only [mul_comm (Finset.prod _ _)] at this; /-> this : ∫ (x : Cf n), (∫ (x_1 : Space), (f i) x_1 * ‖x_1 - x j‖⁻¹) * ∏ k, (f (i.succAbove k)) (x k) = … -/ simpa using this
def smul2 (f g : Sch) : Sch := SchwartzMap.smulLeftCLM ℝ f g
@[simp] lemma smul2_ap (f g x) : smul2 f g x = f x*g x := by simp [smul2,f.hasTemperateGrowth]
def c1 (f g : Sch) (y : Space) := ∫ x, f x*g x*‖x-y‖⁻¹
def c2 (f g u v : Sch) := ∫ y, u y*v y*c1 f g y
section
variable {n : ℕ} (L : Fin n → ℕ)
open Equiv
def GP : Finset (Perm (Fin n)) := {σ | ∀ k, L (σ k) = L k}
lemma GP_m {σ} : σ ∈ GP L ↔ ∀ k, L (σ k) = L k := by simp [GP]
lemma L_sw {i j} (h : L i = L j) (k) : L (swap i j k) = L k := by rw [swap_apply_def]; /-> ⊢ L (if k = i then j else if k = j then i else k) = L k -/ grind
def sg (σ : Perm (Fin n)) : ℝ := (Perm.sign σ:ℤ)
lemma sg2 (σ : Perm (Fin n)) : sg σ*sg σ = 1 := by unfold sg; norm_cast; simp
lemma sg_s (σ : Perm (Fin n)) {i j} (h : i ≠ j) : sg (σ*swap i j) = -sg σ := by simp [sg,h]
def SL (f : Fin n → Fin n → Sch) (x : Cf n) := ∑ σ ∈ GP L, sg σ*∏ k, f k (σ k) (x k)
def CP (σ τ : Perm (Fin n)) := sg σ*sg τ
lemma SL_i (f g) (W : Cf n → ℝ) (h : ∀ u : Fin n → Sch, Integrable fun x : Cf n => (∏ k, u k (x k))*W x) : Integrable (fun x => SL L f x*SL L g x*W x) ∧ ∫ x, SL L f x*SL L g x*W x = ∑ σ ∈ GP L, ∑ τ ∈ GP L, CP σ τ*∫ x : Cf n, (∏ k, smul2 (f k (σ k)) (g k (τ k)) (x k))*W x := by
  have e (x) : SL L f x*SL L g x*W x = ∑ σ ∈ GP L, ∑ τ ∈ GP L, CP σ τ*((∏ k, smul2 (f k (σ k)) (g k (τ k)) (x k))*W x) := by
    rw [SL,SL,sum_mul_sum]; simp only [sum_mul,smul2_ap,prod_mul_distrib,CP]; congr! 2; /-> x✝¹ : Perm (Fin n);  a✝¹ : x✝¹ ∈ GP L;  x✝ : Perm (Fin n);  a✝ : x✝ ∈ GP L  ⊢ (sg x✝¹ * ∏ k, (f k (x✝¹ k)) (x k)) * (sg x✝ * ∏ k, (g k (x✝ k)) (x k)) * W x = sg x✝¹ * sg x✝ * (((∏ x_1, (f x_1 (x✝¹ x_1)) (x x_1)) * ∏ x_1, (g x_1 (x✝ x_1)) (x x_1)) * W x) -/ ring
  simp only [e,← sum_product',← integral_const_mul]
  --> ⊢ Integrable (fun x => ∑ x_1 ∈ GP L ×ˢ GP L, CP x_1.1 x_1.2 * ((∏ k, (smul2 (f k (x_1.1 k)) (g k (x_1.2 k))) (x k)) * W x)) volume ∧ ∫ (x : Cf n), ∑ x_1 ∈ GP L ×ˢ GP L, CP x_1.1 x_1.2 * ((∏ k, (smul2 (f k (x_1.1 k)) (g k (x_1.2 k))) (x k)) * W x) = ∑ x ∈ GP L ×ˢ GP L, ∫ (a : Cf n), CP x.1 x.2 * ((∏ k, (smul2 (f k (x.1 k)) (g k (x.2 k))) (a k)) * W a)
  exact ⟨integrable_finset_sum _ fun _ _ => (h _).const_mul _,integral_finset_sum _ fun _ _ => (h _).const_mul _⟩
lemma SL_j (f g) : Integrable (fun x => SL L f x*SL L g x) ∧ ∫ x, SL L f x*SL L g x = ∑ σ ∈ GP L, ∑ τ ∈ GP L, CP σ τ*∏ k, ip (f k (σ k)) (g k (τ k)) := by
  have := SL_i L f g (fun _ => 1) (by simpa using prI)
  --> this : Integrable (fun x => SL L f x * SL L g x * 1) volume ∧ ∫ (x : Cf n), SL L f x * SL L g x * 1 = ∑ σ ∈ GP L, ∑ τ ∈ GP L, CP σ τ * ∫ (x : Cf n), (∏ k, (smul2 (f k (σ k)) (g k (τ k))) (x k)) * 1
  simp only [mul_one,integral_fintype_prod_volume_eq_prod (fun k => ⇑(smul2 (f k (_)) (g k _)))] at this
  --> this : Integrable (fun x => SL L f x * SL L g x) volume ∧ ∫ (x : Cf n), SL L f x * SL L g x = ∑ x ∈ GP L, ∑ x_1 ∈ GP L, CP x x_1 * ∏ i, ∫ (x_2 : Space), (smul2 (f i (x i)) (g i (x_1 i))) x_2
  simpa only [smul2_ap,ip_def] using this
variable (φ : Fin n → Sch)
def S0 := SL L fun _ => φ
def S1 (i : Fin n) (v : Space) := SL L fun k a => if k=i then dd v (φ a) else φ a
lemma S0_c : ContDiff ℝ (⊤:ℕ∞) (S0 L φ) := ContDiff.sum fun _ _ => contDiff_const.mul (contDiff_prod fun k _ => ((φ _).smooth _).comp (contDiff_apply ℝ Space k))
lemma S0_d (i k x) : d1 (S0 L φ) i k x = S1 L φ i (ee k) x := by
  have := HasFDerivAt.fun_sum (u:=GP L) fun σ _ => (HasFDerivAt.finset_prod (u:=univ) fun j _ => (φ (σ j)).differentiableAt.hasFDerivAt.comp x (hasFDerivAt_apply (𝕜:=ℝ) j x)).const_mul (sg σ)
  --> this : HasFDerivAt (fun y => ∑ i ∈ GP L, sg i * ∏ i_1, (⇑(φ (i i_1)) ∘ fun f => f i_1) y) (∑ i ∈ GP L, sg i • ∑ i_1, (∏ j ∈ univ.erase i_1, (⇑(φ (i j)) ∘ fun f => f j) x) • fderiv ℝ (⇑(φ (i i_1))) (x i_1) ∘SL ContinuousLinearMap.proj i_1) x
  rw [d1,HasFDerivAt.fderiv (f:=S0 L φ) this]
  --> ⊢ (∑ i ∈ GP L, sg i • ∑ i_1, (∏ j ∈ univ.erase i_1, (⇑(φ (i j)) ∘ fun f => f j) x) • fderiv ℝ (⇑(φ (i i_1))) (x i_1) ∘SL ContinuousLinearMap.proj i_1) (Pi.single i (ee k)) = S1 L φ i (ee k) x
  simp only [ContinuousLinearMap.sum_apply,ContinuousLinearMap.smul_apply,smul_eq_mul,S1,SL]; congr! 2
  --> x✝ : Perm (Fin n);  a✝ : x✝ ∈ GP L
  --> ⊢ ∑ x_1, (∏ j ∈ univ.erase x_1, (⇑(φ (x✝ j)) ∘ fun f => f j) x) * (fderiv ℝ (⇑(φ (x✝ x_1))) (x x_1) ∘SL ContinuousLinearMap.proj x_1) (Pi.single i (ee k)) = ∏ x_1, (if x_1 = i then (dd (ee k)) (φ (x✝ x_1)) else φ (x✝ x_1)) (x x_1)
  rw [Fintype.sum_eq_single i fun j h => by simp [h],← prod_erase_mul _ _ (mem_univ i)]; congr 1
  --> ⊢ ∏ j ∈ univ.erase i, (⇑(φ (x✝ j)) ∘ fun f => f j) x = ∏ x_1 ∈ univ.erase i, …
  · exact prod_congr rfl fun k h => by simp [ne_of_mem_erase h]
  --> ⊢ (fderiv ℝ (⇑(φ (x✝ i))) (x i) ∘SL ContinuousLinearMap.proj i) (Pi.single i (ee k)) = (if i = i then (dd (ee k)) (φ (x✝ i)) else φ (x✝ i)) (x i)
  · simp [dd_ap]
lemma S0_s {i j} (h : i ≠ j) (e : L i = L j) (x : Cf n) : S0 L φ (x ∘ swap i j) = -S0 L φ x := by
  rw [S0,SL,SL,← sum_neg_distrib]
  --> ⊢ ∑ σ ∈ GP L, sg σ * ∏ k, (φ (σ k)) ((x ∘ ⇑(swap i j)) k) = ∑ x_1 ∈ GP L, -(sg x_1 * ∏ k, (φ (x_1 k)) (x k))
  refine sum_equiv (Equiv.mulRight (swap i j)) (fun σ => ?_) fun σ _ => ?_
  --> σ : Perm (Fin n)  ⊢ σ ∈ GP L ↔ (Equiv.mulRight (swap i j)) σ ∈ GP L
  · rw [GP_m,GP_m,← (swap i j).forall_congr_right]; /-> ⊢ (∀ (a : Fin n), L (σ ((swap i j) a)) = L ((swap i j) a)) ↔ ∀ (k : Fin n), L (((Equiv.mulRight (swap i j)) σ) k) = L k -/ simp [L_sw L e]
  --> σ : Perm (Fin n);  x✝ : σ ∈ GP L
  --> ⊢ … = -(sg ((Equiv.mulRight (swap i j)) σ) * ∏ k, (φ (((Equiv.mulRight (swap i j)) σ) k)) (x k))
  · rw [← Equiv.prod_comp (swap i j)]; /-> ⊢ sg σ * ∏ i_1, (φ (σ ((swap i j) i_1))) ((x ∘ ⇑(swap i j)) ((swap i j) i_1)) = … -/ simp [sg_s _ h]
variable (o : ∀ a b, L a = L b → ip (φ a) (φ b) = if a=b then 1 else 0)
include o
lemma sc0 {σ τ} (a : σ ∈ GP L) (b : τ ∈ GP L) (i j) : (∏ k, if k=i ∨ k=j then 1 else ip (φ (σ k)) (φ (τ k))) = if τ=σ ∨ τ=σ*swap i j then 1 else 0 := by
  rw [GP_m] at a b
  --> a : ∀ (k : Fin n), L (σ k) = L k;  b : ∀ (k : Fin n), L (τ k) = L k
  rw [prod_congr rfl (g:=fun k => if k=i ∨ k=j ∨ σ k = τ k then 1 else 0) fun k _ => by rw [o _ _ (by rw [a,b])]; grind,Fintype.prod_boole]
  --> ⊢ (if ∀ (i_1 : Fin n), i_1 = i ∨ i_1 = j ∨ σ i_1 = τ i_1 then 1 else 0) = …
  congr 1; apply propext; constructor
  --> ⊢ (∀ (i_1 : Fin n), i_1 = i ∨ i_1 = j ∨ σ i_1 = τ i_1) → τ = σ ∨ τ = σ * swap i j
  · intro h
    --> h : ∀ (i_1 : Fin n), i_1 = i ∨ i_1 = j ∨ σ i_1 = τ i_1
    obtain ⟨ρ,rfl⟩ := mul_left_surjective σ τ
    --> ρ : Perm (Fin n);  b : ∀ (k : Fin n), L (((fun x => σ * x) ρ) k) = L k
    --> h : ∀ (i_1 : Fin n), i_1 = i ∨ i_1 = j ∨ σ i_1 = ((fun x => σ * x) ρ) i_1
    --> ⊢ (fun x => σ * x) ρ = σ ∨ (fun x => σ * x) ρ = σ * swap i j
    simp only [Perm.mul_apply,σ.injective.eq_iff] at h
    --> h : ∀ (i_1 : Fin n), i_1 = i ∨ i_1 = j ∨ i_1 = ρ i_1
    have u : ρ i = i ∨ ρ i = j := by have := h (ρ i); simp at this; /-> this : ρ i = i ∨ ρ i = j ∨ i = ρ i -/ grind
    have v : ρ j = i ∨ ρ j = j := by have := h (ρ j); simp at this; /-> this : ρ j = i ∨ ρ j = j ∨ j = ρ j -/ grind
    have w := ρ.injective.eq_iff (a:=i) (b:=j)
    --> w : ρ i = ρ j ↔ i = j
    refine u.imp (fun u => ?_) fun u => ?_ <;> refine Equiv.ext fun k => congrArg σ ?_ <;> have := h k <;> grind
  --> ⊢ τ = σ ∨ τ = σ * swap i j → ∀ (i_1 : Fin n), i_1 = i ∨ i_1 = j ∨ σ i_1 = τ i_1
  · rintro (rfl|rfl) k <;> simp [swap_apply_def]; /-> b : ∀ (k : Fin n), L ((σ * swap i j) k) = L k;  k : Fin n  ⊢ k = i ∨ k = j ∨ k = if k = i then j else if k = j then i else k -/ grind
lemma sc1 (i) (M : Fin n → Fin n → ℝ) : ∑ σ ∈ GP L, ∑ τ ∈ GP L, CP σ τ*(M (σ i) (τ i)*∏ k, if k=i then 1 else ip (φ (σ k)) (φ (τ k))) = ∑ σ ∈ GP L, M (σ i) (σ i) := by
  refine sum_congr rfl fun σ a => ?_
  --> σ : Perm (Fin n);  a : σ ∈ GP L
  --> ⊢ ∑ τ ∈ GP L, CP σ τ * (M (σ i) (τ i) * ∏ k, if k = i then 1 else (ip (φ (σ k))) (φ (τ k))) = M (σ i) (σ i)
  have := fun τ b => sc0 L φ o a (τ:=τ) b i i
  --> this : ∀ τ ∈ GP L, (∏ k, if k = i ∨ k = i then 1 else (ip (φ (σ k))) (φ (τ k))) = if τ = σ ∨ τ = σ * swap i i then 1 else 0
  simp only [or_self,swap_self,← Perm.one_def,mul_one] at this
  --> this : ∀ τ ∈ GP L, (∏ x, if x = i then 1 else (ip (φ (σ x))) (φ (τ x))) = if τ = σ then 1 else 0
  simp +contextual only [this]; /-> ⊢ ∑ x ∈ GP L, CP σ x * (M (σ i) (x i) * if x = σ then 1 else 0) = M (σ i) (σ i) -/ simp [a,CP,sg2]
lemma sc2 {i j} (h : i ≠ j) (M : Fin n → Fin n → Fin n → Fin n → ℝ) : ∑ σ ∈ GP L, ∑ τ ∈ GP L, CP σ τ*(M (σ i) (τ i) (σ j) (τ j)*∏ k, if k=i ∨ k=j then 1 else ip (φ (σ k)) (φ (τ k))) = ∑ σ ∈ GP L, (M (σ i) (σ i) (σ j) (σ j)-if L i = L j then M (σ i) (σ j) (σ j) (σ i) else 0) := by
  refine sum_congr rfl fun σ a => ?_
  --> σ : Perm (Fin n);  a : σ ∈ GP L  ⊢ … = M (σ i) (σ i) (σ j) (σ j) - …
  have e (τ) : (if τ=σ ∨ τ=σ*swap i j then 1 else 0:ℝ) = (if τ=σ then 1 else 0)+if τ=σ*swap i j then 1 else 0 := by by_cases k : τ=σ <;> simp [k,h]
  have m : σ*swap i j ∈ GP L ↔ L i = L j := by
    simp only [GP_m,Perm.mul_apply,(GP_m L).1 a]; /-> ⊢ (∀ (k : Fin n), L ((swap i j) k) = L k) ↔ L i = L j -/ exact ⟨fun k => by simpa using k j,L_sw L⟩
  simp +contextual only [sc0 L φ o a,e]; simp [mul_add,sum_add_distrib,a,m,CP,sg_s _ h,sg2]; /-> ⊢ (M (σ i) (σ i) (σ j) (σ j) + if L i = L j then -M (σ i) (σ j) (σ j) (σ i) else 0) = … -/ split_ifs <;> ring
omit o in
lemma pr0 (f : Fin n → ℝ) (i) : ∏ k, f k = f i*∏ k, if k=i then 1 else f k := by
  rw [← mul_prod_erase _ _ (mem_univ i)]; simp [prod_ite,filter_ne']
lemma S_n (i : Fin n) : ∫ x, S0 L φ x*S0 L φ x = #(GP L) := by
  rw [S0,(SL_j ..).2]
  --> ⊢ ∑ σ ∈ GP L, ∑ τ ∈ GP L, CP σ τ * ∏ k, (ip (φ (σ k))) (φ (τ k)) = ↑(#(GP L))
  refine Eq.trans ?_ ((sc1 L φ o i fun a b => ip (φ a) (φ b)).trans (by simp [o])); congr! 3; /-> x✝¹ : Perm (Fin n);  a✝¹ : x✝¹ ∈ GP L;  x✝ : Perm (Fin n);  a✝ : x✝ ∈ GP L  ⊢ ∏ k, (ip (φ (x✝¹ k))) (φ (x✝ k)) = (ip (φ (x✝¹ i))) (φ (x✝ i)) * ∏ k, if k = i then 1 else (ip (φ (x✝¹ k))) (φ (x✝ k)) -/ exact pr0 _ i
lemma S_t (i v) : ∫ x, S1 L φ i v x*S1 L φ i v x = ∑ σ ∈ GP L, ip (dd v (φ (σ i))) (dd v (φ (σ i))) := by
  rw [S1,(SL_j ..).2,← sc1 L φ o i fun a b => ip (dd v (φ a)) (dd v (φ b))]; congr! 3; rw [pr0 _ i]; /-> x✝¹ : Perm (Fin n);  a✝¹ : x✝¹ ∈ GP L;  x✝ : Perm (Fin n);  a✝ : x✝ ∈ GP L  ⊢ ((ip (if i = i then (dd v) (φ (x✝¹ i)) else φ (x✝¹ i))) (if i = i then (dd v) (φ (x✝ i)) else φ (x✝ i)) * ∏ k, if k = i then 1 else (ip (if k = i then (dd v) (φ (x✝¹ k)) else φ (x✝¹ k))) (if k = i then (dd v) (φ (x✝ k)) else φ (x✝ k))) = (ip ((dd v) (φ (x✝¹ i)))) ((dd v) (φ (x✝ i))) * ∏ k, if k = i then 1 else (ip (φ (x✝¹ k))) (φ (x✝ k)) -/ simp +contextual
lemma S_x {i j} (h : i ≠ j) (v) (s : ℕ → ℝ) : s (L i)*s (L j)*∫ x, S1 L φ i v x*S1 L φ j v x ≤ 0 := by
  have := sc2 L φ o h fun a b c d => ip (dd v (φ a)) (φ b)*ip (dd v (φ d)) (φ c)
  --> this : ∑ σ ∈ GP L, ∑ τ ∈ GP L, CP σ τ * ((ip ((dd v) (φ (σ i)))) (φ (τ i)) * (ip ((dd v) (φ (τ j)))) (φ (σ j)) * ∏ k, if k = i ∨ k = j then 1 else (ip (φ (σ k))) (φ (τ k))) = ∑ σ ∈ GP L, ((ip ((dd v) (φ (σ i)))) (φ (σ i)) * (ip ((dd v) (φ (σ j)))) (φ (σ j)) - if L i = L j then (ip ((dd v) (φ (σ i)))) (φ (σ j)) * (ip ((dd v) (φ (σ i)))) (φ (σ j)) else 0)
  have z (f) : ip (dd v f) f = 0 := by linarith [ip_d v f f,ip_c f (dd v f)]
  rw [S1,S1,(SL_j ..).2,Eq.trans (a:=∑ _ ∈ _, _) ?_ this,mul_sum]
  --> ⊢ ∑ i_1 ∈ GP L, s (L i) * s (L j) * ((ip ((dd v) (φ (i_1 i)))) (φ (i_1 i)) * (ip ((dd v) (φ (i_1 j)))) (φ (i_1 j)) - if L i = L j then (ip ((dd v) (φ (i_1 i)))) (φ (i_1 j)) * (ip ((dd v) (φ (i_1 i)))) (φ (i_1 j)) else 0) ≤ 0
  · refine sum_nonpos fun σ _ => ?_
    --> σ : Perm (Fin n);  x✝ : σ ∈ GP L
    --> ⊢ s (L i) * s (L j) * ((ip ((dd v) (φ (σ i)))) (φ (σ i)) * (ip ((dd v) (φ (σ j)))) (φ (σ j)) - if L i = L j then (ip ((dd v) (φ (σ i)))) (φ (σ j)) * (ip ((dd v) (φ (σ i)))) (φ (σ j)) else 0) ≤ 0
    rw [z]; split_ifs with e
    --> e : L i = L j  ⊢ s (L i) * s (L j) * (0 * (ip ((dd v) (φ (σ j)))) (φ (σ j)) - …) ≤ 0
    · simp [e,← sq]; /-> ⊢ 0 ≤ s (L j) ^ 2 * (ip ((dd v) (φ (σ i)))) (φ (σ j)) ^ 2 -/ positivity
    --> e : ¬L i = L j  ⊢ s (L i) * s (L j) * (0 * (ip ((dd v) (φ (σ j)))) (φ (σ j)) - 0) ≤ 0
    · simp
  --> ⊢ ∑ x ∈ GP L, ∑ τ ∈ GP L, CP x τ * ∏ k, (ip (if k = i then (dd v) (φ (x k)) else φ (x k))) (if k = j then (dd v) (φ (τ k)) else φ (τ k)) = ∑ σ ∈ GP L, ∑ τ ∈ GP L, CP σ τ * ((ip ((dd v) (φ (σ i)))) (φ (τ i)) * (ip ((dd v) (φ (τ j)))) (φ (σ j)) * ∏ k, if k = i ∨ k = j then 1 else (ip (φ (σ k))) (φ (τ k)))
  congr! 3; rw [pr0 _ i,pr0 _ j,← mul_assoc]; congr 1
  --> x✝¹ : Perm (Fin n);  a✝¹ : x✝¹ ∈ GP L;  x✝ : Perm (Fin n);  a✝ : x✝ ∈ GP L
  --> ⊢ ((ip (if i = i then (dd v) (φ (x✝¹ i)) else φ (x✝¹ i))) (if i = j then (dd v) (φ (x✝ i)) else φ (x✝ i)) * if j = i then 1 else (ip (if j = i then (dd v) (φ (x✝¹ j)) else φ (x✝¹ j))) (if j = j then (dd v) (φ (x✝ j)) else φ (x✝ j))) = (ip ((dd v) (φ (x✝¹ i)))) (φ (x✝ i)) * (ip ((dd v) (φ (x✝ j)))) (φ (x✝¹ j))
  · simp only [h,h.symm,if_true,if_false,ip_c (φ _)]
  --> x✝¹ : Perm (Fin n);  a✝¹ : x✝¹ ∈ GP L;  x✝ : Perm (Fin n);  a✝ : x✝ ∈ GP L
  --> ⊢ (∏ k, if k = j then 1 else if k = i then 1 else (ip (if k = i then (dd v) (φ (x✝¹ k)) else φ (x✝¹ k))) (if k = j then (dd v) (φ (x✝ k)) else φ (x✝ k))) = ∏ k, if k = i ∨ k = j then 1 else (ip (φ (x✝¹ k))) (φ (x✝ k))
  · congr! 1; /-> a✝² : x✝² ∈ GP L;  a✝ : x✝ ∈ univ  ⊢ (if x✝ = j then 1 else if x✝ = i then 1 else (ip (if x✝ = i then (dd v) (φ (x✝² x✝)) else φ (x✝² x✝))) (if x✝ = j then (dd v) (φ (x✝¹ x✝)) else φ (x✝¹ x✝))) = if x✝ = i ∨ x✝ = j then 1 else (ip (φ (x✝² x✝))) (φ (x✝¹ x✝)) -/ grind
lemma S_v (i) {W : Space → ℝ} (h : ∀ u : Fin n → Sch, Integrable fun x : Cf n => (∏ k, u k (x k))*W (x i)) : ∫ x, S0 L φ x*S0 L φ x*W (x i) = ∑ σ ∈ GP L, ∫ y, φ (σ i) y*φ (σ i) y*W y := by
  rw [S0,(SL_i L _ _ _ h).2,← sc1 L φ o i fun a b => ∫ y, φ a y*φ b y*W y]; congr! 3 with σ _ τ
  --> σ : Perm (Fin n);  a✝¹ : σ ∈ GP L;  τ : Perm (Fin n);  a✝ : τ ∈ GP L
  --> ⊢ ∫ (x : Cf n), (∏ k, (smul2 (φ (σ k)) (φ (τ k))) (x k)) * W (x i) = (∫ (y : Space), (φ (σ i)) y * (φ (τ i)) y * W y) * ∏ k, if k = i then 1 else (ip (φ (σ k))) (φ (τ k))
  rw [in1 fun k => smul2 (φ (σ k)) (φ (τ k))]; /-> ⊢ ((∫ (y : Space), (smul2 (φ (σ i)) (φ (τ i))) y * W y) * ∏ k, if k = i then 1 else ∫ (y : Space), (smul2 (φ (σ k)) (φ (τ k))) y) = … -/ simp only [smul2_ap,ip_def]
omit o in
lemma GP_s (f : ℕ → Fin n → ℝ) : ∑ i, ∑ σ ∈ GP L, f (L i) (σ i) = #(GP L)*∑ a, f (L a) a := by
  rw [sum_comm,← nsmul_eq_mul,← sum_const]; refine sum_congr rfl fun σ h => ?_
  --> σ : Perm (Fin n);  h : σ ∈ GP L  ⊢ ∑ x, f (L x) (σ x) = ∑ a, f (L a) a
  rw [← Equiv.sum_comp σ fun a => f (L a) a]; /-> ⊢ ∑ x, f (L x) (σ x) = ∑ i, f (L (σ i)) (σ i) -/ simp only [(GP_m L).1 h]
end
def Up {n} (f : Cf n → ℝ) (c : ℝ) := Integrable f ∧ ∫ x, f x ≤ c
lemma Up.add {n} {f g : Cf n → ℝ} {a b} (h : Up f a) (k : Up g b) : Up (fun x => f x+g x) (a+b) := ⟨h.1.add k.1,(integral_add h.1 k.1).trans_le (add_le_add h.2 k.2)⟩
lemma Up.sum {n m} {f : Fin m → Cf n → ℝ} {a : Fin m → ℝ} (h : ∀ i, Up (f i) (a i)) : Up (fun x => ∑ i, f i x) (∑ i, a i) := ⟨integrable_finset_sum _ fun i _ => (h i).1,(integral_finset_sum _ fun i _ => (h i).1).trans_le (sum_le_sum fun i _ => (h i).2)⟩
lemma Up.mk' {n} {f : Cf n → ℝ} {a} (c : ℝ) (h : Integrable f) (e : ∫ x, f x = a) : Up (fun x => c*f x) (c*a) := ⟨h.const_mul c,by rw [integral_const_mul,e]⟩
lemma Up.cg {n} {f g : Cf n → ℝ} {a b} (h : Up f a) (e : ∀ x, g x = f x) (k : a ≤ b) : Up g b := funext e ▸ ⟨h.1,h.2.trans k⟩
lemma cutoff {n} (S : Particles n) {Ψ : Cf n → ℝ} (c : ContDiff ℝ (⊤:ℕ∞) Ψ) (al : ∀ (a : ℝ) (b : Space → ℝ), S.Allowed fun x => a*((∏ i, b (x i))*Ψ x))
    (i0 : Integrable fun x => Ψ x^2) (i1 : ∀ i k, Integrable fun x => d1 Ψ i k x^2) (i2 : Integrable fun x => S.potential x*Ψ x^2) {B} (p : 0<∫ x, Ψ x^2) (h : S.energy Ψ/(∫ x, Ψ x^2)<B) : ∃ Φ, S.IsState Φ ∧ S.energy Φ<B := by
  let b : ContDiffBump (0:Space) := default
  let χ (x : Cf n) := ∏ i, b (x i)
  have χc : ContDiff ℝ (⊤:ℕ∞) χ := contDiff_prod fun i _ => b.contDiff.comp (contDiff_apply ℝ Space i)
  have χs : HasCompactSupport χ := .intro (isCompact_univ_pi fun _ => b.hasCompactSupport) fun x h => by
    --> x : Cf n;  h : x ∉ Set.univ.pi fun x => tsupport ↑b  ⊢ χ x = 0
    obtain ⟨i,k⟩ := not_forall.1 (mt Set.mem_univ_pi.2 h); /-> i : Fin n;  k : x i ∉ tsupport ↑b -/ exact prod_eq_zero (mem_univ i) (image_eq_zero_of_notMem_tsupport k)
  have χ0 : χ 0 = 1 := prod_eq_one fun _ _ => b.one_of_mem_closedBall (by simpa using b.rIn_pos.le)
  replace al (a t : ℝ) : S.Allowed fun x => a*(χ (t • x)*Ψ x) := al a fun y => b (t • y)
  clear_value χ
  have χ1 := χc.continuous; have c1 := c.continuous
  --> χ1 : Continuous χ;  c1 : Continuous Ψ
  obtain ⟨C,hC⟩ := χ1.bounded_above_of_compact_support χs
  --> C : ℝ;  hC : ∀ (x : Cf n), ‖χ x‖ ≤ C
  have dc {f : Cf n → ℝ} (c : ContDiff ℝ (⊤:ℕ∞) f) (i k) : Continuous (d1 f i k) := (c.continuous_fderiv (by simp)).clm_apply continuous_const
  choose D hD using fun i k => (dc χc i k).bounded_above_of_compact_support (χs.fderiv_apply ℝ _)
  --> D : Fin n → Fin 3 → ℝ;  hD : ∀ (i : Fin n) (k : Fin 3) (x : Cf n), ‖d1 χ i k x‖ ≤ D i k
  have d (a t : ℝ) (i k x) : d1 (fun x => a*(χ (t • x)*Ψ x)) i k x = a*(χ (t • x)*d1 Ψ i k x+t*d1 χ i k (t • x)*Ψ x) := by
    have := c.differentiable (by simp); have := χc.differentiable (by simp)
    --> this✝ : Differentiable ℝ Ψ;  this : Differentiable ℝ χ
    rw [d1,fderiv_const_mul (by fun_prop),fderiv_fun_mul (by fun_prop) (by fun_prop),fderiv_comp_smul]; simp [d1]; /-> ⊢ a * (χ (t • x) * (fderiv ℝ Ψ x) (Pi.single i (ee k))) + a * (Ψ x * (t * (fderiv ℝ χ (t • x)) (Pi.single i (ee k)))) = a * (χ (t • x) * (fderiv ℝ Ψ x) (Pi.single i (ee k)) + t * (fderiv ℝ χ (t • x)) (Pi.single i (ee k)) * Ψ x) -/ ring
  let e (t : ℝ) := ∫ x, ∑ i, ∑ k, (χ (t • x)*d1 Ψ i k x+t*d1 χ i k (t • x)*Ψ x)^2/(2*S.mass i)+χ (t • x)^2*(S.potential x*Ψ x^2)
  let N (t : ℝ) := ∫ x, χ (t • x)^2*Ψ x^2
  have Nc : Continuous N := continuous_of_dominated (bound:=fun x => C^2*‖Ψ x^2‖) (fun _ => Continuous.aestronglyMeasurable (by fun_prop)) (fun _ => .of_forall fun _ => by rw [norm_mul,norm_pow]; grw [hC]) (i0.norm.const_mul _) (.of_forall (by fun_prop))
  have ec : ContinuousAt e 0 := by
    have := dc c; have := dc χc
    --> this✝ : ∀ (i : Fin n) (k : Fin 3), Continuous (d1 Ψ i k)
    --> this : ∀ (i : Fin n) (k : Fin 3), Continuous (d1 χ i k)
    refine continuousAt_of_dominated (bound:=fun x => ∑ i, ∑ k, (2*C^2*d1 Ψ i k x^2+2*D i k^2*Ψ x^2)/‖2*S.mass i‖+C^2*‖S.potential x*Ψ x^2‖) (.of_forall fun _ => .fun_add (Continuous.aestronglyMeasurable (by fun_prop)) (.fun_mul (Continuous.aestronglyMeasurable (by fun_prop)) i2.1)) (Filter.eventually_of_mem (Metric.closedBall_mem_nhds 0 one_pos) fun t ht => .of_forall fun x => ?_)
      ((integrable_finset_sum _ fun i _ => integrable_finset_sum _ fun k _ => (((i1 i k).const_mul _).fun_add (i0.const_mul _)).div_const _).fun_add (i2.norm.const_mul _)) (.of_forall fun _ => Continuous.continuousAt (by fun_prop))
    --> t : ℝ;  ht : t ∈ Metric.closedBall 0 1;  x : Cf n
    --> ⊢ ‖∑ i, ∑ k, (χ (t • x) * d1 Ψ i k x + t * d1 χ i k (t • x) * Ψ x) ^ 2 / (2 * S.mass i) + χ (t • x) ^ 2 * (S.potential x * Ψ x ^ 2)‖ ≤ ∑ i, ∑ k, (2 * C ^ 2 * d1 Ψ i k x ^ 2 + 2 * D i k ^ 2 * Ψ x ^ 2) / ‖2 * S.mass i‖ + C ^ 2 * ‖S.potential x * Ψ x ^ 2‖
    refine norm_add_le_of_le (norm_sum_le_of_le _ fun i _ => norm_sum_le_of_le _ fun k _ => ?_) (by rw [norm_mul,norm_pow]; /-> ⊢ ‖χ (t • x)‖ ^ 2 * ‖S.potential x * Ψ x ^ 2‖ ≤ C ^ 2 * ‖S.potential x * Ψ x ^ 2‖ -/ grw [hC])
    --> i : Fin n;  x✝¹ : i ∈ univ;  k : Fin 3;  x✝ : k ∈ univ
    --> ⊢ ‖(χ (t • x) * d1 Ψ i k x + t * d1 χ i k (t • x) * Ψ x) ^ 2 / (2 * S.mass i)‖ ≤ (2 * C ^ 2 * d1 Ψ i k x ^ 2 + 2 * D i k ^ 2 * Ψ x ^ 2) / ‖2 * S.mass i‖
    rw [norm_div,norm_pow]; gcongr
    --> ⊢ ‖χ (t • x) * d1 Ψ i k x + t * d1 χ i k (t • x) * Ψ x‖ ^ 2 ≤ 2 * C ^ 2 * d1 Ψ i k x ^ 2 + 2 * D i k ^ 2 * Ψ x ^ 2
    grw [norm_add_le_of_le (norm_mul_le_of_le (hC _) le_rfl) (norm_mul_le_of_le (norm_mul_le_of_le (mem_closedBall_zero_iff.1 ht) (hD i k _)) le_rfl),add_sq_le]
    --> ⊢ 2 * ((C * ‖d1 Ψ i k x‖) ^ 2 + (1 * D i k * ‖Ψ x‖) ^ 2) ≤ 2 * C ^ 2 * d1 Ψ i k x ^ 2 + 2 * D i k ^ 2 * Ψ x ^ 2
    simp [mul_pow]; /-> ⊢ 2 * (C ^ 2 * d1 Ψ i k x ^ 2 + D i k ^ 2 * Ψ x ^ 2) ≤ 2 * C ^ 2 * d1 Ψ i k x ^ 2 + 2 * D i k ^ 2 * Ψ x ^ 2 -/ linarith
  have N0 : N 0 = ∫ x, Ψ x^2 := by simp [N,χ0]
  have e0 : e 0 = S.energy Ψ := by simp [e,χ0]; /-> ⊢ ∫ (x : Cf n), ∑ x_1, ∑ x_2, d1 Ψ x_1 x_2 x ^ 2 / (2 * S.mass x_1) + S.potential x * Ψ x ^ 2 = S.energy Ψ -/ rfl
  rw [← N0] at p h; rw [← e0] at h
  --> h : e 0 / N 0 < B;  p : 0 < N 0
  obtain ⟨t,⟨t0,u,v⟩⟩ := ((Nc.continuousAt.eventually (lt_mem_nhds p)).and ((ec.div Nc.continuousAt p.ne').eventually (gt_mem_nhds h))).exists_gt
  --> t : ℝ;  t0 : 0 < t;  u : 0 < N t;  v : (e / N) t < B
  refine ⟨fun x => (√(N t))⁻¹*(χ (t • x)*Ψ x),⟨by fun_prop,(χs.comp_smul t0.ne').mul_right.mul_left,al _ _,?_⟩,lt_of_eq_of_lt ?_ v⟩
  --> ⊢ ∫ (x : Fin n → Space), (fun x => (√(N t))⁻¹ * (χ (t • x) * Ψ x)) x ^ 2 = 1
  · simp only [mul_pow,integral_const_mul,inv_pow,sq_sqrt u.le]; /-> ⊢ (N t)⁻¹ * ∫ (a : Fin n → Space), χ (t • a) ^ 2 * Ψ a ^ 2 = 1 -/ exact inv_mul_cancel₀ u.ne'
  --> ⊢ (S.energy fun x => (√(N t))⁻¹ * (χ (t • x) * Ψ x)) = (e / N) t
  rw [Pi.div_apply,div_eq_inv_mul,← integral_const_mul,Particles.energy]; congr 1; funext x
  --> x : Fin n → Space
  --> ⊢ kinetic S.mass (fun x => (√(N t))⁻¹ * (χ (t • x) * Ψ x)) x + S.potential x * ((√(N t))⁻¹ * (χ (t • x) * Ψ x)) ^ 2 = (N t)⁻¹ * (∑ i, ∑ k, (χ (t • x) * d1 Ψ i k x + t * d1 χ i k (t • x) * Ψ x) ^ 2 / (2 * S.mass i) + χ (t • x) ^ 2 * (S.potential x * Ψ x ^ 2))
  change ∑ i, ∑ k, d1 _ i k x^2/_+_ = _
  --> ⊢ ∑ i, ∑ k, d1 … i k x ^ 2 / (2 * S.mass i) + … = …
  simp only [d,mul_pow,inv_pow,sq_sqrt u.le,mul_div_assoc,← mul_sum]; /-> ⊢ (N t)⁻¹ * ∑ i, ∑ i_1, (χ (t • x) * d1 Ψ i i_1 x + t * d1 χ i i_1 (t • x) * Ψ x) ^ 2 / (2 * S.mass i) + S.potential x * ((N t)⁻¹ * (χ (t • x) ^ 2 * Ψ x ^ 2)) = … -/ ring
def Gs (w : ℝ) : Sch := (√(π*w)^3)⁻¹ • gs w⁻¹
lemma Gs_ap {w} (h : 0<w) (x) : Gs w x = Gw w x := by simp [Gs,gs_ap (inv_pos.2 h),Gw,div_eq_inv_mul]
lemma Gs_K {w v} (h : 0<w) (k : 0<v) (A B) : ip (K (tr A (Gs w))) (tr B (Gs v)) = Gw (w+v) (A-B)*(6/(w+v)-4*‖A-B‖^2/(w+v)^2) := by
  have s (e) {f g u : Sch} (H : ∀ b, ip f (tr b g) = u b) (b) : ip (dd e f) (tr b g) = dd e u b := by
    have := (tr_d f (tr b g) e 0).deriv
    --> this : deriv (fun t => (ip f) ((tr (t • e)) ((tr b) g))) 0 = (ip ((dd e) f)) ((tr (0 • e)) ((tr b) g))
    rw [zero_smul,tr_0] at this
    --> this : deriv (fun t => (ip f) ((tr (t • e)) ((tr b) g))) 0 = (ip ((dd e) f)) ((tr b) g)
    rw [← this,dd_ap,← u.differentiableAt.lineDeriv_eq_fderiv,lineDeriv]; congr 1; funext t; rw [← H]; congr 1; ext; simp; /-> t : ℝ  ⊢ g (x✝ - t • e - b) = g (x✝ - (b + t • e)) -/ abel_nf
  have T := add_pos h k
  --> T : 0 < w + v
  have z (b) : ip (tr A (Gs w)) (tr b (Gs v)) = tr A (Gs (w+v)) b := by simp only [ip_def,tr_ap,Gs_ap,h,k,T,Gw_mi h k,Gw_s _ A]
  simp only [K_def,map_neg,map_sum,LinearMap.neg_apply,LinearMap.sum_apply,s _ (s _ z)]
  --> ⊢ -∑ x, ((dd (ee x)) ((dd (ee x)) ((tr A) (Gs (w + v))))) B = …
  rw [Gw_s,norm_sub_rev]; simp only [dd_tr,tr_ap,Gs,map_smul,SchwartzMap.smul_apply]
  --> ⊢ -∑ x, (√(π * (w + v)) ^ 3)⁻¹ • ((dd (ee x)) ((dd (ee x)) (gs (w + v)⁻¹))) (B - A) = Gw (w + v) (B - A) * (6 / (w + v) - 4 * ‖B - A‖ ^ 2 / (w + v) ^ 2)
  generalize w+v = t at *; generalize B-A = x
  --> t : ℝ;  T : 0 < t;  z : ∀ (b : Space), (ip ((tr A) (Gs w))) ((tr b) (Gs v)) = ((tr A) (Gs t)) b
  --> x : Space
  --> ⊢ -∑ x_1, (√(π * t) ^ 3)⁻¹ • ((dd (ee x_1)) ((dd (ee x_1)) (gs t⁻¹))) x = Gw t x * (6 / t - 4 * ‖x‖ ^ 2 / t ^ 2)
  have d (k) : ⇑(dd (ee k) (gs t⁻¹)) = fun x => -2*t⁻¹*x k*ga t⁻¹ x := by ext; rw [dd_ap,gs_ap (inv_pos.2 T),ga_d]; /-> ⊢ -2 * t⁻¹ * ⟪x✝, ee k⟫ * ga t⁻¹ x✝ = -2 * t⁻¹ * x✝.ofLp k * ga t⁻¹ x✝ -/ fin_cases k <;> simp [inn3]
  have c (k : Fin 3) (x v : Space) : fderiv ℝ (fun x : Space => x k) x v = v k := congrArg (· v) ((EuclideanSpace.proj k : Space →L[ℝ] ℝ).fderiv (x:=x))
  simp only [dd_ap,d]; simp (disch:=fun_prop) only [fderiv_fun_mul]
  --> ⊢ -∑ x_1, (√(π * t) ^ 3)⁻¹ • ((-2 * t⁻¹ * x.ofLp x_1) • fderiv ℝ (ga t⁻¹) x + ga t⁻¹ x • ((-2 * t⁻¹) • fderiv ℝ (fun y => y.ofLp x_1) x + x.ofLp x_1 • (-2 • fderiv ℝ (fun y => t⁻¹) x + t⁻¹ • fderiv ℝ (fun y => -2) x))) (ee x_1) = …
  simp [Fin.sum_univ_three,ga_d,c,inn3,nsq,Gw]; /-> ⊢ -((√(π * t) ^ 3)⁻¹ * (2 * t⁻¹ * x.ofLp 2 * (2 * t⁻¹ * x.ofLp 2 * ga t⁻¹ x) + -(ga t⁻¹ x * (2 * t⁻¹)))) + (-((√(π * t) ^ 3)⁻¹ * (2 * t⁻¹ * x.ofLp 1 * (2 * t⁻¹ * x.ofLp 1 * ga t⁻¹ x) + -(ga t⁻¹ x * (2 * t⁻¹)))) + -((√(π * t) ^ 3)⁻¹ * (2 * t⁻¹ * x.ofLp 0 * (2 * t⁻¹ * x.ofLp 0 * ga t⁻¹ x) + -(ga t⁻¹ x * (2 * t⁻¹))))) = ga t⁻¹ x / √(π * t) ^ 3 * (6 / t - 4 * (x.ofLp 0 ^ 2 + x.ofLp 1 ^ 2 + x.ofLp 2 ^ 2) / t ^ 2) -/ ring
def sh : Cf 25 →L[ℝ] Cf 25 := .pi fun i => if i=24 then .proj 24 else .proj i-.proj 24
lemma sh_ap (x i) : sh x i = if i=24 then x 24 else x i-x 24 := by simp only [sh,ContinuousLinearMap.pi_apply]; /-> ⊢ (if i = 24 then ContinuousLinearMap.proj 24 else ContinuousLinearMap.proj i - ContinuousLinearMap.proj 24) x = if i = 24 then x 24 else x i - x 24 -/ split_ifs <;> rfl
lemma sh_m : MeasurePreserving sh := by
  have m := volume_preserving_piFinSuccAbove (fun _ : Fin 25 => Space) 24
  --> m : MeasurePreserving (⇑(MeasurableEquiv.piFinSuccAbove (fun x => Space) 24)) volume volume
  have k := (MeasurePreserving.id (volume : Measure Space)).skew_product (μc:=volume) (μd:=volume) (g:=fun y (x : Cf 24) => x-fun _ => y) (Continuous.measurable (by fun_prop)) (.of_forall fun y => (measurePreserving_sub_right volume _).map_eq)
  --> k : MeasurePreserving (fun p => (id p.1, p.2 - fun x => p.1)) (volume.prod volume) (volume.prod volume)
  convert (m.symm.comp k).comp m using 1
  --> ⊢ ⇑sh = (⇑(MeasurableEquiv.piFinSuccAbove (fun x => Space) 24).symm ∘ fun p => (id p.1, p.2 - fun x => p.1)) ∘ ⇑(MeasurableEquiv.piFinSuccAbove (fun x => Space) 24)
  funext x i; change _ = ins 24 (x 24) (fun j => x (Fin.succAbove 24 j)-x 24) i
  --> x : Cf 25;  i : Fin 25  ⊢ sh x i = ins 24 (x 24) (fun j => x (Fin.succAbove 24 j) - x 24) i
  induction i using Fin.succAboveCases (24 : Fin 25) <;> simp only [sh_ap,ins_a,ins_b,if_true,Fin.succAbove_ne,if_false]
lemma sh_i {f : Cf 25 → ℝ} (h : Integrable f) : ∫ x, f (sh x) = ∫ x, f x := by
  rw [← integral_map sh_m.aemeasurable (by rw [sh_m.map_eq]; exact h.1),sh_m.map_eq]
lemma Up.sh {f c} (h : Up f c) : Up (fun x => f (sh x)) c := ⟨sh_m.integrable_comp_of_integrable h.1,(sh_i h.1).trans_le h.2⟩
def sn (l : ℕ) : ℝ := if l=7 then 1 else -1
lemma l7 : ∀ i, lab i = 7 ↔ i=24 := by decide
lemma lab_e : ∀ i, lab i = lb i := by decide
lemma sh_d {Φ : Cf 25 → ℝ} (c : ContDiff ℝ (⊤:ℕ∞) Φ) (i k x) : d1 (fun x => Φ (sh x)) i k x = if i=24 then ∑ j, sn (lab j)*d1 Φ j k (sh x) else d1 Φ i k (sh x) := by
  rw [d1,HasFDerivAt.fderiv (f:=fun x => Φ (sh x)) ((c.differentiable (by simp) _).hasFDerivAt.comp x sh.hasFDerivAt),ContinuousLinearMap.comp_apply]
  --> ⊢ (fderiv ℝ Φ (sh x)) (sh (Pi.single i (ee k))) = …
  simp only [d1,← smul_eq_mul,← map_smul,← map_sum]
  --> ⊢ … = if i = 24 then (fderiv ℝ Φ (sh x)) (∑ x, sn (lab x) • Pi.single x (ee k)) else (fderiv ℝ Φ (sh x)) (Pi.single i (ee k))
  split_ifs with h <;> congr 1 <;> funext j
  --> h : i = 24;  j : Fin 25  ⊢ sh (Pi.single i (ee k)) j = (∑ x, sn (lab x) • Pi.single x (ee k)) j
  · simp only [Finset.sum_apply,Pi.smul_apply]; simp only [sh_ap,Pi.single_apply,smul_ite,smul_zero,Fintype.sum_ite_eq,sn,l7,h]; /-> ⊢ (if j = 24 then if True then ee k else 0 else (if j = 24 then ee k else 0) - if True then ee k else 0) = (if j = 24 then 1 else -1) • ee k -/ split_ifs <;> simp
  --> h : ¬i = 24;  j : Fin 25  ⊢ sh (Pi.single i (ee k)) j = Pi.single i (ee k) j
  · simp only [sh_ap,Pi.single_apply]; /-> ⊢ (if j = 24 then if 24 = i then ee k else 0 else (if j = i then ee k else 0) - if 24 = i then ee k else 0) = if j = i then ee k else 0 -/ grind
def HF (φ : Fin 25 → Sch) := ∑ a, (ml (lab a)*ip (K (φ a)) (φ a)+7*ql (lab a)*c1 (φ a) (φ a) 0)+∑ a, ∑ b, ql (lab a)*ql (lab b)/2*(c2 (φ a) (φ a) (φ b) (φ b)-if lab a = lab b then c2 (φ a) (φ b) (φ b) (φ a) else 0)
lemma hf (φ : Fin 25 → Sch) (o : ∀ a b, lab a = lab b → ip (φ a) (φ b) = if a=b then 1 else 0) {B} (h : HF φ<B) : ∃ Φ, particles.IsState Φ ∧ particles.energy Φ<B := by
  have c := S0_c lab φ
  --> c : ContDiff ℝ (↑⊤) (S0 lab φ)
  have G0 : (0:ℝ)<(GP lab).card := Nat.cast_pos.2 (card_pos.2 ⟨1,(GP_m _).2 fun _ => rfl⟩)
  have i0 : Integrable fun x => S0 lab φ x*S0 lab φ x := (SL_j _ _ _).1
  have i1 (i j v) : Integrable fun x => S1 lab φ i v x*S1 lab φ j v x := (SL_j _ _ _).1
  have N : ∫ x, S0 lab φ (sh x)^2 = (GP lab).card := by simp only [sq]; /-> ⊢ ∫ (x : Cf 25), S0 lab φ (sh x) * S0 lab φ (sh x) = ↑(#(GP lab)) -/ exact (sh_i i0).trans (S_n lab φ o 0)
  let w (i : Fin 25) := if i=24 then (0:ℝ) else 1/(2*particles.mass i)
  have wm (i) : ml (lab i) = w i+1/51038 := by revert i; simp [Fin.forall_fin_succ,w,particles,moving,lab,ml]; /-> ⊢ 1836.15267⁻¹ / 2 = 1836.15267⁻¹ * 2⁻¹ ∧ 12786.4⁻¹ / 2 = 12786.4⁻¹ * 2⁻¹ -/ norm_num
  have X (k) (s : ℝ) (s0 : 0 ≤ s) : Up (fun x => s*(∑ j, sn (lab j)*S1 lab φ j (ee k) x)^2) (∑ i, s*∑ σ ∈ GP lab, ip (dd (ee k) (φ (σ i))) (dd (ee k) (φ (σ i)))) := by
    refine (Up.sum fun i => Up.sum fun j => Up.mk' (s*(sn (lab i)*sn (lab j))) (i1 i j (ee k)) rfl).cg (fun x => by rw [sq,sum_mul_sum]; simp only [mul_sum]; congr! 2; ring) (sum_le_sum fun i _ => ?_)
    --> i : Fin 25;  x✝ : i ∈ univ
    --> ⊢ ∑ i_1, s * (sn (lab i) * sn (lab i_1)) * ∫ (x : Cf 25), S1 lab φ i (ee k) x * S1 lab φ i_1 (ee k) x ≤ …
    rw [← add_sum_erase _ _ (mem_univ i),S_t lab φ o,show sn (lab i)*sn (lab i) = 1 by unfold sn; split_ifs <;> simp,mul_one,add_le_iff_nonpos_right]
    --> ⊢ ∑ x ∈ univ.erase i, s * (sn (lab i) * sn (lab x)) * ∫ (x_1 : Cf 25), S1 lab φ i (ee k) x_1 * S1 lab φ x (ee k) x_1 ≤ 0
    exact sum_nonpos fun j h => by rw [mul_assoc]; /-> j : Fin 25;  h : j ∈ univ.erase i  ⊢ s * (sn (lab i) * sn (lab j) * ∫ (x : Cf 25), S1 lab φ i (ee k) x * S1 lab φ j (ee k) x) ≤ 0 -/ exact mul_nonpos_of_nonneg_of_nonpos s0 (S_x lab φ o (ne_of_mem_erase h).symm _ sn)
  have T : Up (kinetic particles.mass fun x => S0 lab φ (sh x)) ((GP lab).card*∑ a, ml (lab a)*ip (K (φ a)) (φ a)) := by
    refine (Up.sum fun k => (Up.sum fun i => Up.mk' (w i) (i1 i i (ee k)) (S_t lab φ o i _)).add (X k (1/51038) (by norm_num))).sh.cg (fun x => ?_) (le_of_eq ?_)
    --> x : Cf 25
    --> ⊢ kinetic particles.mass (fun x => S0 lab φ (sh x)) x = ∑ i, (∑ i_1, w i_1 * (S1 lab φ i_1 (ee i) (sh x) * S1 lab φ i_1 (ee i) (sh x)) + 1 / 51038 * (∑ j, sn (lab j) * S1 lab φ j (ee i) (sh x)) ^ 2)
    · rw [kin_e,sum_comm]; refine sum_congr rfl fun k _ => ?_
      --> k : Fin 3;  x✝ : k ∈ univ
      --> ⊢ ∑ x_1, d1 (fun x => S0 lab φ (sh x)) x_1 k x ^ 2 / (2 * particles.mass x_1) = ∑ i, w i * (S1 lab φ i (ee k) (sh x) * S1 lab φ i (ee k) (sh x)) + 1 / 51038 * (∑ j, sn (lab j) * S1 lab φ j (ee k) (sh x)) ^ 2
      simp only [sh_d c,S0_d]; generalize ∑ j, sn (lab j)*_ = u
      --> u : ℝ
      --> ⊢ ∑ x_1, (if x_1 = 24 then u else S1 lab φ x_1 (ee k) (sh x)) ^ 2 / (2 * particles.mass x_1) = … + 1 / 51038 * u ^ 2
      rw [← Fintype.sum_ite_eq' (24 : Fin 25) fun _ => 1/51038*u^2,← sum_add_distrib]; refine sum_congr rfl fun i _ => ?_
      --> i : Fin 25;  x✝ : i ∈ univ
      --> ⊢ (if i = 24 then u else S1 lab φ i (ee k) (sh x)) ^ 2 / (2 * particles.mass i) = … + if i = 24 then 1 / 51038 * u ^ 2 else 0
      simp only [w]; split_ifs with h
      --> h : i = 24
      --> ⊢ u ^ 2 / (2 * particles.mass i) = 0 * (S1 lab φ i (ee k) (sh x) * S1 lab φ i (ee k) (sh x)) + 1 / 51038 * u ^ 2
      · rw [h,show particles.mass 24 = 25519 from rfl]; /-> ⊢ u ^ 2 / (2 * 25519) = 0 * (S1 lab φ 24 (ee k) (sh x) * S1 lab φ 24 (ee k) (sh x)) + 1 / 51038 * u ^ 2 -/ ring
      --> h : ¬i = 24
      --> ⊢ S1 lab φ i (ee k) (sh x) ^ 2 / (2 * particles.mass i) = 1 / (2 * particles.mass i) * … + 0
      · ring
    --> ⊢ ∑ i, (∑ i_1, w i_1 * ∑ σ ∈ GP lab, (ip ((dd (ee i)) (φ (σ i_1)))) ((dd (ee i)) (φ (σ i_1))) + ∑ i_1, 1 / 51038 * ∑ σ ∈ GP lab, (ip ((dd (ee i)) (φ (σ i_1)))) ((dd (ee i)) (φ (σ i_1)))) = ↑(#(GP lab)) * …
    · rw [← GP_s lab fun l a => ml l*ip (K (φ a)) (φ a)]; simp only [← sum_add_distrib,← add_mul,← wm,ip_K]; simp only [mul_sum]; /-> ⊢ ∑ x, ∑ x_1, ∑ i ∈ GP lab, ml (lab x_1) * (ip ((dd (ee x)) (φ (i x_1)))) ((dd (ee x)) (φ (i x_1))) = ∑ x, ∑ x_1 ∈ GP lab, ∑ i, ml (lab x) * (ip ((dd (ee i)) (φ (x_1 x)))) ((dd (ee i)) (φ (x_1 x))) -/ exact sum_comm_cycle.symm
  have V1 (i : Fin 25) : Up (fun x => 7*ql (lab i)*(S0 lab φ x*S0 lab φ x*‖x i-0‖⁻¹)) (7*ql (lab i)*∑ σ ∈ GP lab, c1 (φ (σ i)) (φ (σ i)) 0) :=
    have I u := cou2 i u (g:=fun _ => 0) continuous_const fun _ _ => rfl
    .mk' _ (SL_i _ _ _ _ I).1 (S_v lab φ o i (W:=fun y => ‖y-0‖⁻¹) I)
  have V2 (i j : Fin 25) : Up (fun x => ql (lab i)*ql (lab j)/2*(S0 lab φ x*S0 lab φ x*‖x i-x j‖⁻¹)) (ql (lab i)*ql (lab j)/2*∑ σ ∈ GP lab, (c2 (φ (σ i)) (φ (σ i)) (φ (σ j)) (φ (σ j))-if lab i = lab j then c2 (φ (σ i)) (φ (σ j)) (φ (σ j)) (φ (σ i)) else 0)) := by
    by_cases e : j=i
    --> e : j = i
    · simp [e,Up]
    --> e : ¬j = i
    obtain ⟨a,b⟩ := SL_i lab (fun _ => φ) (fun _ => φ) _ fun u => cou2 i u (continuous_apply j) (ins_ne e)
    --> a : Integrable (fun x => SL lab (fun x => φ) x * SL lab (fun x => φ) x * ‖x i - x j‖⁻¹) volume
    --> b : ∫ (x : Cf 25), SL lab (fun x => φ) x * SL lab (fun x => φ) x * ‖x i - x j‖⁻¹ = ∑ σ ∈ GP lab, ∑ τ ∈ GP lab, CP σ τ * ∫ (x : Cf 25), (∏ k, (smul2 (φ (σ k)) (φ (τ k))) (x k)) * ‖x i - x j‖⁻¹
    refine .mk' _ a (b.trans (Eq.trans (sum_congr rfl fun σ _ => sum_congr rfl fun τ _ => ?_) (sc2 lab φ o (Ne.symm e) fun a b c d => c2 (φ a) (φ b) (φ c) (φ d))))
    --> σ : Equiv.Perm (Fin 25);  x✝¹ : σ ∈ GP lab;  τ : Equiv.Perm (Fin 25);  x✝ : τ ∈ GP lab
    --> ⊢ CP σ τ * ∫ (x : Cf 25), (∏ k, (smul2 (φ (σ k)) (φ (τ k))) (x k)) * ‖x i - x j‖⁻¹ = CP σ τ * (c2 (φ (σ i)) (φ (τ i)) (φ (σ j)) (φ (τ j)) * ∏ k, if k = i ∨ k = j then 1 else (ip (φ (σ k))) (φ (τ k)))
    rw [in2 _ e]; /-> ⊢ CP σ τ * ((∫ (y : Space), (smul2 (φ (σ j)) (φ (τ j))) y * ∫ (x : Space), (smul2 (φ (σ i)) (φ (τ i))) x * ‖x - y‖⁻¹) * ∏ k, if k = i ∨ k = j then 1 else ∫ (y : Space), (smul2 (φ (σ k)) (φ (τ k))) y) = … -/ simp only [smul2_ap,ip_def,c2,c1]
  have pe (x) : particles.potential x = ∑ i, 7*ql (lab i)*‖sh x i‖⁻¹+∑ i, ∑ j, ql (lab i)*ql (lab j)/2*‖sh x i-sh x j‖⁻¹ := by
    have a := tri (fun i j => chg i*chg j*‖x i-x j‖⁻¹) fun i j => by rw [norm_sub_rev]; /-> i j : Fin 25  ⊢ chg i * chg j * ‖x j - x i‖⁻¹ = chg j * chg i * ‖x j - x i‖⁻¹ -/ ring
    --> a : ∑ i, ∑ j, chg i * chg j * ‖x i - x j‖⁻¹ = 2 * ∑ i, ∑ j < i, chg i * chg j * ‖x i - x j‖⁻¹ + ∑ i, chg i * chg i * ‖x i - x i‖⁻¹
    have q : ∀ i, chg i = if i=24 then 7 else ql (lab i) := by simp [Fin.forall_fin_succ,chg,lab,ql]
    have z : ql (lab 24) = 0 := by simp [lab,ql]
    have b (i j) : chg i*chg j*‖x i-x j‖⁻¹ = (if j=24 then 7*ql (lab i)*‖sh x i‖⁻¹ else 0)+(if i=24 then 7*ql (lab j)*‖sh x j‖⁻¹ else 0)+2*(ql (lab i)*ql (lab j)/2*‖sh x i-sh x j‖⁻¹) := by
      by_cases u : i=24 <;> by_cases v : j=24 <;> simp only [q,sh_ap,u,v,z,if_true,if_false,sub_self,norm_zero,sub_sub_sub_cancel_right,norm_sub_rev (x 24) (x j)] <;> ring
    rw [← pot_e] at a; conv_lhs at a => simp only [b,sum_add_distrib,← mul_sum]
    --> a : ((∑ x_1, ∑ x_2, if x_2 = 24 then 7 * ql (lab x_1) * ‖sh x x_1‖⁻¹ else 0) + ∑ x_1, ∑ x_2, if x_1 = 24 then 7 * ql (lab x_2) * ‖sh x x_2‖⁻¹ else 0) + 2 * ∑ i, ∑ i_1, ql (lab i) * ql (lab i_1) / 2 * ‖sh x i - sh x i_1‖⁻¹ = 2 * particles.potential x + ∑ i, chg i * chg i * ‖x i - x i‖⁻¹
    simp at a; /-> a : ∑ x_1, 7 * ql (lab x_1) * ‖sh x x_1‖⁻¹ + ∑ x_1, 7 * ql (lab x_1) * ‖sh x x_1‖⁻¹ + … = 2 * particles.potential x -/ linarith
  have V := ((Up.sum V1).add (Up.sum fun i => Up.sum (V2 i))).sh.cg (g:=fun x => particles.potential x*S0 lab φ (sh x)^2) (fun x => by
    --> x : Cf 25
    --> ⊢ particles.potential x * S0 lab φ (sh x) ^ 2 = ∑ i, 7 * ql (lab i) * (S0 lab φ (sh x) * S0 lab φ (sh x) * ‖sh x i - 0‖⁻¹) + ∑ i, ∑ i_1, ql (lab i) * ql (lab i_1) / 2 * (S0 lab φ (sh x) * S0 lab φ (sh x) * ‖sh x i - sh x i_1‖⁻¹)
    simp only [pe,add_mul,sum_mul,sub_zero,sq,mul_comm (S0 _ _ _*_)]; simp only [mul_assoc]) le_rfl
  --> V : Up (fun x => particles.potential x * S0 lab φ (sh x) ^ 2) (∑ i, 7 * ql (lab i) * ∑ σ ∈ GP lab, c1 (φ (σ i)) (φ (σ i)) 0 + ∑ i, ∑ i_1, ql (lab i) * ql (lab i_1) / 2 * ∑ σ ∈ GP lab, (c2 (φ (σ i)) (φ (σ i)) (φ (σ i_1)) (φ (σ i_1)) - if lab i = lab i_1 then c2 (φ (σ i)) (φ (σ i_1)) (φ (σ i_1)) (φ (σ i)) else 0))
  refine cutoff particles (Ψ:=fun x => S0 lab φ (sh x)) (c.comp sh.contDiff) (fun a b => (all_e _).2 fun i j n e x => ?_) (by simp only [sq]; exact sh_m.integrable_comp_of_integrable i0) (fun i k => ?_) V.1 (N ▸ G0) (lt_of_le_of_lt ?_ h)
  --> a : ℝ;  b : Space → ℝ;  i j : Fin 25;  n : i ≠ j;  e : lab i = lab j;  x : Fin 25 → Space
  --> ⊢ a * ((∏ i_1, b ((x ∘ ⇑(Equiv.swap i j)) i_1)) * S0 lab φ (sh (x ∘ ⇑(Equiv.swap i j)))) = -(a * ((∏ i, b (x i)) * S0 lab φ (sh x)))
  · have u := l7 i; have v := l7 j
    --> u : lab i = 7 ↔ i = 24;  v : lab j = 7 ↔ j = 24
    have : sh (x ∘ Equiv.swap i j) = sh x ∘ Equiv.swap i j := by
      have a : Equiv.swap i j 24 = 24 := Equiv.swap_apply_of_ne_of_ne (by grind) (by grind)
      funext k; /-> k : Fin 25  ⊢ sh (x ∘ ⇑(Equiv.swap i j)) k = (sh x ∘ ⇑(Equiv.swap i j)) k -/ simp only [sh_ap,Function.comp,a,Equiv.swap_apply_eq_iff]
    rw [this,S0_s lab φ n e,← Equiv.prod_comp (Equiv.swap i j) fun k => b (x k)]; /-> ⊢ a * (… * -S0 lab φ (sh x)) = -(a * ((∏ i_1, b (x ((Equiv.swap i j) i_1))) * S0 lab φ (sh x))) -/ simp
  --> i : Fin 25;  k : Fin 3  ⊢ Integrable (fun x => d1 (fun x => S0 lab φ (sh x)) i k x ^ 2) volume
  · simp only [sh_d c,S0_d]; split_ifs
    --> h✝ : i = 24  ⊢ Integrable (fun x => (∑ x_1, sn (lab x_1) * S1 lab φ x_1 (ee k) (sh x)) ^ 2) volume
    · simpa only [one_mul] using (X k 1 zero_le_one).sh.1
    --> h✝ : ¬i = 24  ⊢ Integrable (fun x => S1 lab φ i (ee k) (sh x) ^ 2) volume
    · simp only [sq]; /-> ⊢ Integrable (fun x => S1 lab φ i (ee k) (sh x) * S1 lab φ i (ee k) (sh x)) volume -/ exact sh_m.integrable_comp_of_integrable (i1 i i _)
  --> ⊢ (particles.energy fun x => S0 lab φ (sh x)) / ∫ (x : Cf 25), S0 lab φ (sh x) ^ 2 ≤ HF φ
  rw [N,div_le_iff₀' G0]; refine (T.add V).2.trans_eq ?_
  --> ⊢ ↑(#(GP lab)) * ∑ a, ml (lab a) * (ip (K (φ a))) (φ a) + (∑ i, 7 * ql (lab i) * ∑ σ ∈ GP lab, c1 (φ (σ i)) (φ (σ i)) 0 + ∑ i, ∑ i_1, ql (lab i) * ql (lab i_1) / 2 * ∑ σ ∈ GP lab, (c2 (φ (σ i)) (φ (σ i)) (φ (σ i_1)) (φ (σ i_1)) - if lab i = lab i_1 then c2 (φ (σ i)) (φ (σ i_1)) (φ (σ i_1)) (φ (σ i)) else 0)) = ↑(#(GP lab)) * HF φ
  rw [HF,sum_add_distrib,mul_add,mul_add,add_assoc,← GP_s lab fun l a => 7*ql l*c1 (φ a) (φ a) 0]
  --> ⊢ … = ↑(#(GP lab)) * ∑ x, ml (lab x) * (ip (K (φ x))) (φ x) + (∑ i, ∑ σ ∈ GP lab, 7 * ql (lab i) * c1 (φ (σ i)) (φ (σ i)) 0 + ↑(#(GP lab)) * ∑ a, ∑ b, ql (lab a) * ql (lab b) / 2 * (c2 (φ a) (φ a) (φ b) (φ b) - if lab a = lab b then c2 (φ a) (φ b) (φ b) (φ a) else 0))
  simp only [add_right_inj,mul_sum (GP lab)]
  --> ⊢ ∑ x, ∑ x_1, ∑ i ∈ GP lab, ql (lab x) * ql (lab x_1) / 2 * (c2 (φ (i x)) (φ (i x)) (φ (i x_1)) (φ (i x_1)) - if lab x = lab x_1 then c2 (φ (i x)) (φ (i x_1)) (φ (i x_1)) (φ (i x)) else 0) = …
  rw [sum_comm_cycle,← nsmul_eq_mul,← sum_const]; refine sum_congr rfl fun σ h => Fintype.sum_equiv σ _ _ fun i => Fintype.sum_equiv σ _ _ fun j => ?_
  --> σ : Equiv.Perm (Fin 25);  h : σ ∈ GP lab;  i j : Fin 25
  --> ⊢ ql (lab i) * ql (lab j) / 2 * (c2 (φ (σ i)) (φ (σ i)) (φ (σ j)) (φ (σ j)) - if lab i = lab j then c2 (φ (σ i)) (φ (σ j)) (φ (σ j)) (φ (σ i)) else 0) = ql (lab (σ i)) * ql (lab (σ j)) / 2 * (c2 (φ (σ i)) (φ (σ i)) (φ (σ j)) (φ (σ j)) - if lab (σ i) = lab (σ j) then c2 (φ (σ i)) (φ (σ j)) (φ (σ j)) (φ (σ i)) else 0)
  simp only [(GP_m lab).1 h]
def ce3 (f : ℕ → ℝ) : Space := !₂[f 0,f 1,f 2]
def pg (p : ℕ) := tr (ce3 (uA p)) (Gs (uw p))
def orb (c : ℕ → ℝ) := ∑ p ∈ range un, c p • pg p
lemma ce3_d (f g) : ‖ce3 f-ce3 g‖^2 = ∑ k ∈ range 3, (f k-g k)^2 := by simp [nsq,ce3,sum_range_succ]
lemma uS_e (p q) : Gw (uw p+uw q) (ce3 (uA p)-ce3 (uA q)) = uS p q := by rw [Gw,ga,ce3_d,uS,ud,neg_mul,inv_mul_eq_div]
lemma half (n) (f : ℕ → ℕ → ℝ) : ∑ p ∈ range n, ∑ q ∈ range n, f p q = ∑ p ∈ range n, ∑ q ∈ range (p+1), (if q=p then 1/2 else 1)*(f p q+f q p) := by
  induction n with
  | zero => simp
  | succ n ih =>
    rw [sum_range_succ (fun p => ∑ q ∈ range (p+1), _),← ih]
    simp +contextual only [sum_range_succ,fun q (h : q ∈ range n) => (mem_range.1 h).ne,if_false,if_true,one_mul,sum_add_distrib]; ring
namespace FU
variable (F : FU)
include F
lemma wp {p} (h : p ∈ range un) : 0<uw p := F.fuw p (mem_range.1 h)
lemma orb_i (c d) : ip (orb c) (orb d) = ∑ p ∈ range un, c p*∑ q ∈ range un, d q*uS p q := by
  rw [orb,map_sum,LinearMap.sum_apply]; simp only [orb,map_sum,map_smul,LinearMap.smul_apply,smul_eq_mul,mul_sum]; congr! 2 with p a q b
  --> p : ℕ;  a : p ∈ range un;  q : ℕ;  b : q ∈ range un
  --> ⊢ d q * (c p * (ip (pg p)) (pg q)) = c p * (d q * uS p q)
  simp only [ip_def,pg,tr_ap,Gs_ap (F.wp a),Gs_ap (F.wp b),Gw_mi (F.wp a) (F.wp b),uS_e]; /-> ⊢ d q * (c p * uS p q) = c p * (d q * uS p q) -/ ring
lemma orb_K (c) : ip (K (orb c)) (orb c) = ∑ p ∈ range un, ∑ q ∈ range un, c p*c q*uT p q := by
  simp only [orb,map_sum,map_smul,LinearMap.smul_apply,LinearMap.sum_apply,smul_eq_mul,mul_sum]; rw [sum_comm]; congr! 2 with p a q b
  --> p : ℕ;  a : p ∈ range un;  q : ℕ;  b : q ∈ range un
  --> ⊢ c q * (c p * (ip (K (pg p))) (pg q)) = c p * c q * uT p q
  rw [pg,pg,Gs_K (F.wp a) (F.wp b),uS_e,ce3_d,uT,ud]; /-> ⊢ c q * (c p * (uS p q * (6 / (uw p + uw q) - (4 * ∑ k ∈ range 3, (uA p k - uA q k) ^ 2) / (uw p + uw q) ^ 2))) = c p * c q * (uS p q * (6 / (uw p + uw q) - (4 * ∑ k ∈ range 3, (uA p k - uA q k) ^ 2) / (uw p + uw q) ^ 2)) -/ ring
lemma Wp {p q} (a : p ∈ range un) (b : q ∈ range un) : 0<uW p q := by have := F.wp a; have := F.wp b; unfold uW; /-> this✝ : 0 < uw p;  this : 0 < uw q  ⊢ 0 < uw p * uw q / (uw p + uw q) -/ positivity
lemma orb_w (c d) {f : Space → ℝ} {g : ℝ → Space → ℝ} (h : ∀ w, 0<w → ∀ A, Integrable (fun x => Gw w (x-A)*f x) ∧ ∫ x, Gw w (x-A)*f x = g w A) : ∫ x, orb c x*orb d x*f x = ∑ p ∈ range un, ∑ q ∈ range un, c p*d q*uS p q*g (uW p q) (ce3 (uP p q)) := by
  have e (x) : orb c x*orb d x*f x = ∑ p ∈ range un, ∑ q ∈ range un, c p*d q*uS p q*(Gw (uW p q) (x-ce3 (uP p q))*f x) := by
    simp only [orb,ssum]; rw [sum_mul_sum]; simp only [sum_mul]; congr! 2 with p a q b
    --> p : ℕ;  a : p ∈ range un;  q : ℕ;  b : q ∈ range un
    --> ⊢ (c p • pg p) x * (d q • pg q) x * f x = c p * d q * uS p q * (Gw (uW p q) (x - ce3 (uP p q)) * f x)
    have := Gw_m (F.wp a) (F.wp b) (ce3 (uA p)) (ce3 (uA q)) x
    --> this : Gw (uw p) (x - ce3 (uA p)) * Gw (uw q) (x - ce3 (uA q)) = Gw (uw p + uw q) (ce3 (uA p) - ce3 (uA q)) * Gw (uw p * uw q / (uw p + uw q)) (x - (uw p + uw q)⁻¹ • (uw q • ce3 (uA p) + uw p • ce3 (uA q)))
    rw [uS_e,← uW,show (uw p+uw q)⁻¹ • (uw q • ce3 (uA p)+uw p • ce3 (uA q)) = ce3 (uP p q) by ext k; fin_cases k <;> simp [ce3,uP] <;> ring] at this
    --> this : Gw (uw p) (x - ce3 (uA p)) * Gw (uw q) (x - ce3 (uA q)) = uS p q * Gw (uW p q) (x - ce3 (uP p q))
    simp [pg,Gs_ap (F.wp a),Gs_ap (F.wp b)]; /-> ⊢ c p * Gw (uw p) (x - ce3 (uA p)) * (d q * Gw (uw q) (x - ce3 (uA q))) * f x = … -/ linear_combination c p*d q*f x*this
  simp only [e,← sum_product']
  --> ⊢ ∫ (x : Space), ∑ x_1 ∈ range un ×ˢ range un, c x_1.1 * d x_1.2 * uS x_1.1 x_1.2 * (Gw (uW x_1.1 x_1.2) (x - ce3 (uP x_1.1 x_1.2)) * f x) = ∑ x ∈ range un ×ˢ range un, c x.1 * d x.2 * uS x.1 x.2 * g (uW x.1 x.2) (ce3 (uP x.1 x.2))
  have w (p : ℕ × ℕ) (k) := h _ (F.Wp (mem_product.1 k).1 (mem_product.1 k).2 : 0<uW p.1 p.2)
  --> w : ∀ p ∈ range un ×ˢ range un, ∀ (A : Space), Integrable (fun x => Gw (uW p.1 p.2) (x - A) * f x) volume ∧ ∫ (x : Space), Gw (uW p.1 p.2) (x - A) * f x = g (uW p.1 p.2) A
  rw [integral_finset_sum _ fun p k => (w p k _).1.const_mul _]; /-> ⊢ ∑ i ∈ range un ×ˢ range un, ∫ (a : Space), c i.1 * d i.2 * uS i.1 i.2 * (Gw (uW i.1 i.2) (a - ce3 (uP i.1 i.2)) * f a) ∂volume = … -/ exact sum_congr rfl fun p k => by rw [integral_const_mul,(w p k _).2]
lemma orb_1 (c d y) : c1 (orb c) (orb d) y = ∑ p ∈ range un, ∑ q ∈ range un, c p*d q*uS p q*kk (uW p q) (ce3 (uP p q)-y) := F.orb_w c d fun _ h A => smear0 h A y
lemma orb_2 (c d u v) : c2 (orb c) (orb d) (orb u) (orb v) = ∑ p ∈ range un, ∑ q ∈ range un, ∑ r ∈ range un, ∑ s ∈ range un, c p*d q*u r*v s*ug p q r s := by
  rw [c2,F.orb_w u v (g:=fun w A => ∑ p ∈ range un, ∑ q ∈ range un, c p*d q*uS p q*kk (w+uW p q) (A-ce3 (uP p q))) fun w h A => ?_]
  --> ⊢ ∑ p ∈ range un, ∑ q ∈ range un, u p * v q * uS p q * ∑ p_1 ∈ range un, ∑ q_1 ∈ range un, c p_1 * d q_1 * uS p_1 q_1 * kk (uW p q + uW p_1 q_1) (ce3 (uP p q) - ce3 (uP p_1 q_1)) = …
  · simp only [mul_sum]; rw [sum_comm_cycle]; refine sum_congr rfl fun p a => ?_
    --> p : ℕ;  a : p ∈ range un
    --> ⊢ ∑ x ∈ range un, ∑ y ∈ range un, ∑ i ∈ range un, u x * v y * uS x y * (c p * d i * uS p i * kk (uW x y + uW p i) (ce3 (uP x y) - ce3 (uP p i))) = …
    rw [sum_comm_cycle]; congr! 3 with q b r i s j
    --> q : ℕ;  b : q ∈ range un;  r : ℕ;  i : r ∈ range un;  s : ℕ;  j : s ∈ range un
    --> ⊢ u r * v s * uS r s * (c p * d q * uS p q * kk (uW r s + uW p q) (ce3 (uP r s) - ce3 (uP p q))) = c p * d q * u r * v s * ug p q r s
    rw [kk_b (add_pos (F.Wp i j) (F.Wp a b)),ce3_d,ug,uk,tsp]; /-> ⊢ u r * v s * uS r s * (c p * d q * uS p q * (2 / √π / √(uW r s + uW p q) * boys 0 ((∑ k ∈ range 3, (uP r s k - uP p q k) ^ 2) / (uW r s + uW p q)))) = c p * d q * u r * v s * (uS p q * uS r s * (2 / √π / √(uW r s + uW p q) * boys 0 ((∑ k ∈ range 3, (uP r s k - uP p q k) ^ 2) / (uW r s + uW p q)))) -/ ring
  --> w : ℝ;  h : 0 < w;  A : Space
  --> ⊢ Integrable (fun x => Gw w (x - A) * c1 (orb c) (orb d) x) volume ∧ ∫ (x : Space), Gw w (x - A) * c1 (orb c) (orb d) x = ∑ p ∈ range un, ∑ q ∈ range un, c p * d q * uS p q * kk (w + uW p q) (A - ce3 (uP p q))
  simp only [F.orb_1,← sum_product',mul_sum,mul_left_comm (Gw _ _),kk_s _ (ce3 _)]
  --> ⊢ Integrable (fun x => ∑ x_1 ∈ range un ×ˢ range un, c x_1.1 * d x_1.2 * uS x_1.1 x_1.2 * (Gw w (x - A) * kk (uW x_1.1 x_1.2) (x - ce3 (uP x_1.1 x_1.2)))) volume ∧ ∫ (x : Space), ∑ x_1 ∈ range un ×ˢ range un, c x_1.1 * d x_1.2 * uS x_1.1 x_1.2 * (Gw w (x - A) * kk (uW x_1.1 x_1.2) (x - ce3 (uP x_1.1 x_1.2))) = ∑ x ∈ range un ×ˢ range un, c x.1 * d x.2 * uS x.1 x.2 * kk (w + uW x.1 x.2) (A - ce3 (uP x.1 x.2))
  have z (p : ℕ × ℕ) (k) := have W : 0<uW p.1 p.2 := F.Wp (mem_product.1 k).1 (mem_product.1 k).2; smear h W.le A (ce3 (uP p.1 p.2)) fun x _ => (kk_r W _).2
  --> z : ∀ p ∈ range un ×ˢ range un, Integrable (fun x => Gw w (x - A) * kk (uW p.1 p.2) (x - ce3 (uP p.1 p.2))) volume ∧ ∫ (x : Space), Gw w (x - A) * kk (uW p.1 p.2) (x - ce3 (uP p.1 p.2)) = kk (w + uW p.1 p.2) (A - ce3 (uP p.1 p.2))
  refine ⟨integrable_finset_sum _ fun p k => (z p k).1.const_mul _,?_⟩
  --> ⊢ ∫ (x : Space), ∑ x_1 ∈ range un ×ˢ range un, c x_1.1 * d x_1.2 * uS x_1.1 x_1.2 * (Gw w (x - A) * kk (uW x_1.1 x_1.2) (x - ce3 (uP x_1.1 x_1.2))) = ∑ x ∈ range un ×ˢ range un, c x.1 * d x.2 * uS x.1 x.2 * kk (w + uW x.1 x.2) (A - ce3 (uP x.1 x.2))
  rw [integral_finset_sum _ fun p k => (z p k).1.const_mul _]; /-> ⊢ ∑ i ∈ range un ×ˢ range un, ∫ (a : Space), c i.1 * d i.2 * uS i.1 i.2 * (Gw w (a - A) * kk (uW i.1 i.2) (a - ce3 (uP i.1 i.2))) = … -/ exact sum_congr rfl fun p k => by rw [integral_const_mul,(z p k).2]
lemma gso (a) : a<25 → ∀ b<a, lb a = lb b → ip (orb (uU a)) (orb (uU b)) = 0 := by
  induction a using Nat.strong_induction_on with | _ a ih =>
  --> ih : ∀ m < a, m < 25 → ∀ b < m, lb m = lb b → (ip (orb (uU m))) (orb (uU b)) = 0
  intro ha b hb e
  --> ha : a < 25;  b : ℕ;  hb : b < a;  e : lb a = lb b
  have u : orb (uU a) = orb (uc a)-∑ b ∈ range a, (if lb a = lb b then ip (orb (uc a)) (orb (uU b))/uN b else 0) • orb (uU b) := by
    simp only [F.orb_i]; simp only [orb,smul_sum,smul_smul]; rw [sum_comm,← sum_sub_distrib]; refine sum_congr rfl fun r _ => ?_
    --> r : ℕ;  x✝ : r ∈ range un
    --> ⊢ uU a r • pg r = uc a r • pg r - ∑ x ∈ range a, ((if lb a = lb x then (∑ p ∈ range un, uc a p * ∑ q ∈ range un, uU x q * uS p q) / uN x else 0) * uU x r) • pg r
    rw [← sum_smul,← sub_smul,uU]; /-> ⊢ (uc a r - ∑ b ∈ range a, if lb a = lb b then ((∑ p ∈ range un, uc a p * ∑ q ∈ range un, uU b q * uS p q) / ∑ p ∈ range un, uU b p * ∑ q ∈ range un, uU b q * uS p q) * uU b r else 0) • pg r = (uc a r - ∑ i ∈ range a, (if lb a = lb i then (∑ p ∈ range un, uc a p * ∑ q ∈ range un, uU i q * uS p q) / uN i else 0) * uU i r) • pg r -/ simp only [ite_mul,zero_mul,uN,sum_range]
  rw [u]; simp only [map_sub,map_sum,map_smul,LinearMap.sub_apply,LinearMap.sum_apply,LinearMap.smul_apply,smul_eq_mul]
  --> ⊢ (ip (orb (uc a))) (orb (uU b)) - ∑ x ∈ range a, (if lb a = lb x then (ip (orb (uc a))) (orb (uU x)) / uN x else 0) * (ip (orb (uU x))) (orb (uU b)) = 0
  rw [sum_eq_single_of_mem b (mem_range.2 hb) fun c hc n => ?_]
  --> ⊢ (ip (orb (uc a))) (orb (uU b)) - (if lb a = lb b then (ip (orb (uc a))) (orb (uU b)) / uN b else 0) * (ip (orb (uU b))) (orb (uU b)) = 0
  · rw [if_pos e,F.orb_i (uU b),← uN,div_mul_cancel₀ _ (F.fuN b (by omega)).ne',sub_self]
  --> c : ℕ;  hc : c ∈ range a;  n : c ≠ b
  --> ⊢ (if lb a = lb c then (ip (orb (uc a))) (orb (uU c)) / uN c else 0) * (ip (orb (uU c))) (orb (uU b)) = 0
  rw [mem_range] at hc; split_ifs with k; swap; /-> hc : c < a;  k : ¬lb a = lb c  ⊢ 0 * (ip (orb (uU c))) (orb (uU b)) = 0 -/ · simp
  --> hc : c < a;  k : lb a = lb c
  --> ⊢ (ip (orb (uc a))) (orb (uU c)) / uN c * (ip (orb (uU c))) (orb (uU b)) = 0
  rcases n.lt_or_gt with n|n
  --> n : c < b
  · rw [ip_c (orb (uU c)),ih b hb (by omega) c n (by omega),mul_zero]
  --> n : b < c
  · rw [ih c hc (by omega) b n (by omega),mul_zero]
lemma upper {B} (h : u1+u2<B) : ∃ Φ, particles.IsState Φ ∧ particles.energy Φ<B := by
  refine hf (fun a => orb (uC a)) (fun a b e => ?_) (lt_of_eq_of_lt (congrArg₂ (·+·) ?_ ?_) h)
  --> a b : Fin 25;  e : lab a = lab b  ⊢ (ip (orb (uC ↑a))) (orb (uC ↑b)) = if a = b then 1 else 0
  · have s (a) : orb (uC a) = (√(uN a))⁻¹ • orb (uU a) := by simp only [orb,smul_sum,smul_smul,uC,div_eq_inv_mul]
    simp only [lab_e] at e; simp only [s,map_smul,LinearMap.smul_apply,smul_eq_mul]
    --> e : lb ↑a = lb ↑b
    --> ⊢ (√(uN ↑b))⁻¹ * ((√(uN ↑a))⁻¹ * (ip (orb (uU ↑a))) (orb (uU ↑b))) = if a = b then 1 else 0
    rcases lt_trichotomy a b with n|rfl|n
    --> n : a < b
    · rw [ip_c,F.gso b b.2 a n e.symm]; /-> ⊢ (√(uN ↑b))⁻¹ * ((√(uN ↑a))⁻¹ * 0) = if a = b then 1 else 0 -/ simp [n.ne]
    --> e : lb ↑a = lb ↑a
    --> ⊢ (√(uN ↑a))⁻¹ * ((√(uN ↑a))⁻¹ * (ip (orb (uU ↑a))) (orb (uU ↑a))) = if a = a then 1 else 0
    · have := F.fuN a a.2; rw [F.orb_i,← uN,if_pos rfl]; field_simp; /-> this : 0 < uN ↑a  ⊢ uN ↑a = √(uN ↑a) ^ 2 -/ simp [this.le]
    --> n : b < a
    · rw [F.gso a a.2 b n e]; simp [n.ne']
  --> ⊢ ∑ a, (ml (lab a) * (ip (K ((fun a => orb (uC ↑a)) a))) ((fun a => orb (uC ↑a)) a) + 7 * ql (lab a) * c1 ((fun a => orb (uC ↑a)) a) ((fun a => orb (uC ↑a)) a) 0) = u1
  · rw [u1,sum_range]; refine sum_congr rfl fun a _ => ?_
    --> a : Fin 25;  x✝ : a ∈ univ
    --> ⊢ … + … = ∑ p ∈ range un, ∑ q ∈ range un, uC (↑a) p * uC (↑a) q * (ml (lb ↑a) * uT p q + 7 * ql (lb ↑a) * uV p q)
    simp only [F.orb_K,F.orb_1,mul_sum,← sum_add_distrib,lab_e]; congr! 2 with p a q b
    --> x✝ : a✝ ∈ univ;  p : ℕ;  a : p ∈ range un;  q : ℕ;  b : q ∈ range un
    --> ⊢ ml (lb ↑a✝) * (uC (↑a✝) p * uC (↑a✝) q * uT p q) + 7 * ql (lb ↑a✝) * (uC (↑a✝) p * uC (↑a✝) q * uS p q * kk (uW p q) (ce3 (uP p q) - 0)) = uC (↑a✝) p * uC (↑a✝) q * (ml (lb ↑a✝) * uT p q + 7 * ql (lb ↑a✝) * uV p q)
    rw [kk_b (F.Wp a b),show ‖ce3 (uP p q)-0‖^2 = ∑ k ∈ range 3, uP p q k^2 by simp [nsq,ce3,sum_range_succ],uV,uk,tsp]; /-> ⊢ … + 7 * ql (lb ↑a✝) * (uC (↑a✝) p * uC (↑a✝) q * uS p q * (2 / √π / √(uW p q) * boys 0 ((∑ k ∈ range 3, uP p q k ^ 2) / uW p q))) = uC (↑a✝) p * uC (↑a✝) q * (ml (lb ↑a✝) * uT p q + 7 * ql (lb ↑a✝) * (uS p q * (2 / √π / √(uW p q) * boys 0 ((∑ k ∈ range 3, uP p q k ^ 2) / uW p q)))) -/ ring
  --> ⊢ ∑ a, ∑ b, ql (lab a) * ql (lab b) / 2 * (c2 ((fun a => orb (uC ↑a)) a) ((fun a => orb (uC ↑a)) a) ((fun a => orb (uC ↑a)) b) ((fun a => orb (uC ↑a)) b) - if lab a = lab b then c2 ((fun a => orb (uC ↑a)) a) ((fun a => orb (uC ↑a)) b) ((fun a => orb (uC ↑a)) b) ((fun a => orb (uC ↑a)) a) else 0) = u2
  have x (p q r s) : ux p q r s = ∑ a : Fin 25, ∑ b : Fin 25, if lb a = lb b then ql (lb a)*uC a p*uC a s*(ql (lb b)*uC b q*uC b r) else 0 := by
    simp only [ux,uD,sum_mul_sum]; rw [← sum_comm_cycle]; simp only [sum_range (n:=25)]; congr! 2 with a _ b
    --> a : Fin 25;  a✝¹ : a ∈ univ;  b : Fin 25;  a✝ : b ∈ univ
    --> ⊢ (∑ z ∈ range 8, (if lb ↑a = z then ql (lb ↑a) * uC (↑a) p * uC (↑a) s else 0) * if lb ↑b = z then ql (lb ↑b) * uC (↑b) q * uC (↑b) r else 0) = …
    have : lb b<8 := by clear * -; revert b; /-> ⊢ ∀ (b : Fin 25), lb ↑b < 8 -/ decide
    simp [this]
  trans ∑ p ∈ range un, ∑ q ∈ range un, ∑ r ∈ range un, ∑ s ∈ range un, (uQ p q*uQ r s-ux p q r s)*ug p q r s/2
  --> ⊢ … = ∑ p ∈ range un, ∑ q ∈ range un, ∑ r ∈ range un, ∑ s ∈ range un, (uQ p q * uQ r s - ux p q r s) * ug p q r s / 2
  · simp only [x,uQ,sum_range (n:=25),sum_mul_sum]; simp only [← sum_sub_distrib,sum_mul,sum_div]
    simp only [sum_comm (s:=range un) (t:=(univ : Finset (Fin 25))),F.orb_2,lab_e]
    refine sum_congr rfl fun a _ => sum_congr rfl fun b _ => ?_
    --> a : Fin 25;  x✝¹ : a ∈ univ;  b : Fin 25;  x✝ : b ∈ univ  ⊢ (long)
    split_ifs <;> simp only [sub_zero,← sum_sub_distrib,mul_sum] <;> congr! 4 <;> ring
  --> ⊢ ∑ p ∈ range un, ∑ q ∈ range un, ∑ r ∈ range un, ∑ s ∈ range un, (uQ p q * uQ r s - ux p q r s) * ug p q r s / 2 = u2
  have Q (p q) : uQ p q = uQ q p := sum_congr rfl fun _ _ => by ring
  have S (p q) : uS p q = uS q p := by rw [← uS_e,← uS_e,Gw_s,add_comm]
  have W (p q) : uW p q = uW q p := by unfold uW; /-> ⊢ uw p * uw q / (uw p + uw q) = uw q * uw p / (uw q + uw p) -/ ring
  have P (p q k) : uP p q k = uP q p k := by unfold uP; /-> ⊢ (uw q * uA p k + uw p * uA q k) / (uw p + uw q) = (uw p * uA q k + uw q * uA p k) / (uw q + uw p) -/ ring
  have X (p q r s) : ux p q r s = ux q p s r := sum_congr rfl fun _ _ => by ring
  rw [half,u2]; refine sum_congr rfl fun p _ => sum_congr rfl fun q _ => congrArg _ ?_
  --> p : ℕ;  x✝¹ : p ∈ range un;  q : ℕ;  x✝ : q ∈ range (p + 1)
  --> ⊢ … + ∑ r ∈ range un, ∑ s ∈ range un, (uQ q p * uQ r s - ux q p r s) * ug q p r s / 2 = ∑ r ∈ range un, ∑ s ∈ range (r + 1), (if s = r then 1 / 2 else 1) * ((2 * uQ p q * uQ r s - ux p q r s - ux p q s r) * ug p q r s)
  simp only [← sum_add_distrib]; rw [half]; congr! 3 with r _ s
  --> r : ℕ;  a✝¹ : r ∈ range un;  s : ℕ;  a✝ : s ∈ range (r + 1)
  --> ⊢ … + … + ((uQ p q * uQ s r - ux p q s r) * ug p q s r / 2 + (uQ q p * uQ s r - ux q p s r) * ug q p s r / 2) = … * ug p q r s
  simp only [ug,Q q p,Q s r,S q p,S s r,W q p,W s r,P q p,P s r,X q p]; ring
end FU
end
end Sol
theorem main : Facts → Claim (-95.96254) ∧ ¬Claim (-77.31368) := by
  rintro ⟨u0_,u1_,hu,l0,l1,l2,l3,l4,l5,l6,l7,l8,l9,l10,l11,l12,l13,l14,l15,l16,l17,l18,l19,l20,l21,hl,-⟩
  --> u0_ : ∀ p < Numerics.un, 0 < Numerics.uw p;  u1_ : ∀ a < 25, 0 < Numerics.uN a
  --> hu : Numerics.u1 + Numerics.u2 < -77.31368;  l0 : ∀ a < Numerics.ne, 0 < Numerics.tt a
  --> l1 : ∀ t < 3, 0 < Numerics.nl t ∧ Numerics.nl t ≤ 18 ∧ 0 < Numerics.ep t ∧ 0 < Numerics.eq t ∧ Numerics.rr t 0 = 0
  --> l2 : ∀ t < 3, ∀ i < Numerics.cnt t 0, Numerics.lv t i < Numerics.nl t ∧ Numerics.na 0 (Numerics.lv t i) ≤ Numerics.ne ∧ Numerics.na 1 (Numerics.lv t i) ≤ Numerics.ne
  --> l3 : ∀ t < 3, ∀ m < 19, Numerics.cnt t m ≤ Numerics.cnt t 0 ∧ ∀ i < Numerics.cnt t 0, i < Numerics.cnt t m ∧ m ≤ Numerics.lv t i ∨ Numerics.cnt t m ≤ i ∧ Numerics.lv t i < m
  --> l4 : 0 < Numerics.ka
  --> l5 : ∀ w < 2, ∀ t < 3, ∀ i < Numerics.cnt t 0, ∀ a < Numerics.ne, a < Numerics.na w (Numerics.lv t i) ∨ Numerics.Co w t i a = 0
  --> l6 : ∀ t < 3, ∀ a < 8, 0 ≤ Numerics.qq t a ∧ 0 < Numerics.bb t a
  --> l7 : ∀ t < 3, ∑ a ∈ Finset.range 8, Numerics.qq t a = ↑(if t = 0 then 7 else if t = 1 then 3 else 1)
  --> l8 : 0 < Numerics.w0 ∧ 0 < Numerics.eta ∧ ∀ t < 3, Numerics.scr t Numerics.w0 (Numerics.rr t Numerics.nc) ≤ Numerics.eta * Numerics.rr t Numerics.nc
  --> l9 : ∀ t < 3, ∀ k < Numerics.nc, 0 ≤ Numerics.rr t k ∧ Numerics.rr t k < Numerics.rr t (k + 1) ∧ 0 < Numerics.vv t k ∧ Numerics.vv t k * ((Numerics.rr t (k + 1) - Numerics.rr t k) ^ 2 / (2 * Numerics.rr t (k + 1))) ≤ Numerics.eq t ∧ Numerics.rr t (k + 1) * Numerics.vv t k ≤ (Numerics.ep t + Numerics.eq t) * (↑(Numerics.nl t) * (↑(Numerics.nl t) + 1))
  --> l10 : ∀ t < 3, ∀ k < Numerics.nc, 0 < Numerics.ww t k ∧ Numerics.ww t k ≤ Numerics.w0 ∧ 2 * (Numerics.scr t (Numerics.ww t k) (Numerics.rr t k) + Numerics.rr t (k + 1) * (Numerics.se (Numerics.ww t k) - Numerics.se Numerics.w0)) ≤ Numerics.vv t k
  --> l11 : ∀ t < 3, ∀ l < Numerics.nl t, Numerics.psd (Numerics.cnt t l - Numerics.cnt t (l + 1)) fun i j => ↑(if i = j then 1 else 0) - Numerics.one 1 0 t (Numerics.cnt t (l + 1) + i) (Numerics.cnt t (l + 1) + j)
  --> l12 : ∀ t < 3, ∀ l < Numerics.nl t, Numerics.psd (Numerics.nc + (Numerics.cnt t l - Numerics.cnt t (l + 1))) fun i j => if i < Numerics.nc then if j < Numerics.nc then Numerics.R11 t l i j else Numerics.R12 t l i (j - Numerics.nc) else if j < Numerics.nc then 0 else Numerics.R22 t l (i - Numerics.nc) (j - Numerics.nc)
  --> l13 : ∀ p < 5, Numerics.pa p < 3 ∧ Numerics.pb p < 3 ∧ 0 < Numerics.de p ∧ 0 < Numerics.ss p ∧ 0 < Numerics.nn p
  --> l14 : ∀ p < 5, Numerics.pa p = p / 2 ∧ Numerics.pb p = if p = 0 ∨ p = 2 then 1 else 2
  --> l15 : ∀ p < 5, ∀ k < Numerics.nn p + 1, Numerics.gp (Numerics.off p + k) = p ∧ Numerics.gk (Numerics.off p + k) = k ∧ Numerics.zp (Numerics.ce p k) = p
  --> l16 : ∀ p < 5, ∀ m < 19, Numerics.psd (Numerics.cnt (Numerics.pa p) m) fun i j => Numerics.ZZ (Numerics.ct p 0) m i j - (Numerics.Am (Numerics.pa p) (Numerics.pb p) i j + if i = j then Numerics.ka * ∑ k ∈ Finset.range (Numerics.cnt (Numerics.pb p) m), Numerics.Tb p m i k else 0)
  --> l17 : ∀ p < 5, ∀ m < 19, Numerics.psd (Numerics.cnt (Numerics.pb p) m) fun i j => Numerics.ZZ (Numerics.ct p 1) m i j - (Numerics.Am (Numerics.pb p) (Numerics.pa p) i j + if i = j then Numerics.ka * ∑ k ∈ Finset.range (Numerics.cnt (Numerics.pa p) m), Numerics.Tb p m k i else 0)
  --> l18 : ∀ p < 5, ∑ m ∈ Finset.range 19, Numerics.wt m * (Numerics.dc 2 (Numerics.pa p) (Numerics.ct p 0) m 0 + Numerics.dc 2 (Numerics.pb p) (Numerics.ct p 1) m 0) ≤ Numerics.bd p
  --> l19 : ∀ p < 5, ∀ k < Numerics.nn p, ∀ s < 32, max (Numerics.top p k (↑s / 32)) (Numerics.top p k ((↑s + 1) / 32)) ≤ Numerics.bd p + Numerics.UU (Numerics.pa p) (Numerics.pb p) ((↑k + (↑s + 1) / 32) * Numerics.de p)
  --> l20 : ∀ p < 5, ∀ g < Numerics.nn p + 1, Numerics.cost p g ≤ 0
  --> l21 : ∀ p < 5, ∀ g < Numerics.nn p + 1, ∀ m < 19, Numerics.psd (Numerics.cnt (Numerics.pa p) m + Numerics.cnt (Numerics.pb p) m) fun i j => Numerics.ZZ (Numerics.ce p g) m i j - Numerics.MM p g m (Numerics.cnt (Numerics.pa p) m) i j
  --> hl : Numerics.low < 95.96254
  obtain ⟨Φ,a,b⟩ := Sol.FU.upper ⟨u0_,u1_⟩ hu
  --> Φ : (Fin 25 → Space) → ℝ;  a : particles.IsState Φ;  b : particles.energy Φ < -77.31368
  have F : Sol.FL := ⟨l0,l1,l2,l3,l4,l5,l6,l7,l8,l9,l10,l11,l12,l13,l14,l15,l16,l17,l18,l19,l20,l21⟩
  have h : (-95.96254:ℝ) ∈ lowerBounds (particles.energy '' {ψ | particles.IsState ψ}) := by
    rintro _ ⟨ψ,k,rfl⟩
    --> ψ : (Fin 25 → Space) → ℝ;  k : ψ ∈ {ψ | particles.IsState ψ}  ⊢ -95.96254 ≤ particles.energy ψ
    exact (neg_le_neg hl.le).trans (F.lower k)
  exact ⟨le_csInf ⟨_,Φ,a,rfl⟩ h,not_le.2 ((csInf_le ⟨_,h⟩ ⟨Φ,a,rfl⟩).trans_lt b)⟩
```
